# How heavy a positron must be to bind to hydrogen: bounds proved in Lean

## Problem

I want a rigorous lower bound on the mass that a particle of charge +1 needs in order to bind to a hydrogen atom. So I want a mass, as large as possible, up to which no state of that particle, an electron and a proton lies below the energy of the atom alone. The Hamiltonian is the nonrelativistic Coulomb one, and all three particles move. Masses are in units of the electron's, and the proton's is 1836.15. The known value, extrapolated from my own variational calculation with Laguerre functions of the three distances, is 2.201. A bound of 1 or more would prove that a positron doesn't bind to hydrogen, although a positive muon does, but a weaker bound is of use to me too.

## Result

The exact value is 2.199999598748977898072202071645312023924815808994317044183748300014399040286024… The proved lower and upper bounds agree to 151 decimal places. The bounds differ by 3.6e-153 of the upper one. The known value quoted above is only approximate.

## The claim in Lean 4

```lean
import Mathlib

open MeasureTheory

abbrev Space := EuclideanSpace ℝ (Fin 3)

/-- The mass of the atom's nucleus, in electron masses. -/
noncomputable def nuclearMass : ℝ := 1836.15

/-- The charge of the third particle. -/
noncomputable def thirdCharge : ℝ := 1

/-- The Coulomb energy of point charges at `x`. -/
noncomputable def potential {N : ℕ} (charge : Fin N → ℝ) (x : Fin N → Space) : ℝ :=
  ∑ i, ∑ j ∈ Finset.Iio i, charge i * charge j / ‖x i - x j‖

noncomputable def kinetic {N : ℕ} (mass : Fin N → ℝ) (ψ : (Fin N → Space) → ℝ)
    (x : Fin N → Space) : ℝ :=
  ∑ i, ∑ k, fderiv ℝ ψ x (Pi.single i (EuclideanSpace.single k 1)) ^ 2 / (2 * mass i)

/-- Every state of `N` moving particles has energy at least `E`. Identical particles have opposite
spins, so `ψ` need have no symmetry. -/
def EnergyAtLeast (N : ℕ) (mass charge : Fin N → ℝ) (E : ℝ) : Prop :=
  ∀ ψ : (Fin N → Space) → ℝ, ContDiff ℝ (⊤ : ℕ∞) ψ → HasCompactSupport ψ →
    E * ∫ x, ψ x ^ 2 ≤ ∫ x, (kinetic mass ψ x + potential charge x * ψ x ^ 2)

/-- The ground-state energy of the nucleus and the electron alone. -/
noncomputable def atomEnergy : ℝ := -(nuclearMass / (nuclearMass + 1)) / 2

def Claim (bound : ℝ) : Prop :=
  ∀ m : ℝ, 0 < m → m ≤ bound →
    EnergyAtLeast 3 ![nuclearMass, 1, m] ![1, -1, thirdCharge] atomEnergy
```

## Numerical facts

These assertions were checked in ball arithmetic. The proof assumes them, as the proposition `Facts` about exact real numbers, with their definitions in the namespace `Numerics`. A body of `...` stands for an array in the certificate.

```python
# Written by solver/run.sh. See solver/README.md.
bits = 1664

# ---- The rough supersolution exp(-S), with S = p0 / (sig w^10) + pw log s, as polynomials in the perimetric coordinates. ----
kone = real(20) / 36743
kthree = real(7614071) / 16777216
charge = real(1)
Den = real(616445247488)
Ka = real(335544320)
Kb = real(616109703168)
Kc = real(279763810753)
ZD = real(616445247488)
sig = real(616445247488)
pw = real(650421125) / 1073741824
la = real(3) / 16
lb = real(3) / 16
lc = real(3) / 16
gam = real(12545) / 1048576
ga = real(30717) / 32768
gb = real(2479) / 262144
cw = real(3750505355) / 1099511627776
qa = real(6342866435169748697473615) / 707239131829100499125141504
qb = real(1542762163610887878214683) / 88404891478637562390642688
qc = real(79524518121152391395568605) / 88404891478637562390642688
def roughcoef(i: Nat, j: Nat, k: Nat, e: Nat) -> Real: ...
def linear(a: Real, b: Real, c: Real, d: Real, i: Nat, j: Nat, k: Nat) -> Real:
    return (b if i == 1 else c if j == 1 else d if k == 1 else a) if i + j + k <= 1 else 0
@table(30, 30, 30)
def p0(i: Nat, j: Nat, k: Nat) -> Real:
    return sum(roughcoef(i, j, k, e) for e in range(12)) if i + j + k <= 11 else 0
@table(30, 30, 30)
def p1(i: Nat, j: Nat, k: Nat) -> Real:
    return linear(0, 1, 0, 0, i, j, k)
@table(30, 30, 30)
def p2(i: Nat, j: Nat, k: Nat) -> Real:
    return linear(0, 0, 1, 0, i, j, k)
@table(30, 30, 30)
def p3(i: Nat, j: Nat, k: Nat) -> Real:
    return linear(0, 0, 0, 1, i, j, k)
@table(30, 30, 30)
def p4(i: Nat, j: Nat, k: Nat) -> Real:
    return linear(0, 0, 1, 1, i, j, k)
@table(30, 30, 30)
def p5(i: Nat, j: Nat, k: Nat) -> Real:
    return linear(0, 1, 0, 1, i, j, k)
@table(30, 30, 30)
def p6(i: Nat, j: Nat, k: Nat) -> Real:
    return linear(0, 1, 1, 0, i, j, k)
@table(30, 30, 30)
def p7(i: Nat, j: Nat, k: Nat) -> Real:
    return linear(0, 1, 1, 1, i, j, k)
@table(30, 30, 30)
def p8(i: Nat, j: Nat, k: Nat) -> Real:
    return linear(1, la, lb, lc, i, j, k)
@table(30, 30, 30)
def p9(i: Nat, j: Nat, k: Nat) -> Real:
    return linear(sig, sig * la, sig * lb, sig * lc, i, j, k)
@table(30, 30, 30)
def p10(i: Nat, j: Nat, k: Nat) -> Real:
    return sum(p8(a, b, c) * p9(i - a, j - b, k - c) for a in range(i + 1) for b in range(j + 1) for c in range(k + 1)) if i + j + k <= 2 else 0
# Left out here: 36 repetitive lines, which define p11, p12, p13, p14, p15, p16, p17, p18, p19, p20, p21, p22.

@table(30, 30, 30)
def p23(i: Nat, j: Nat, k: Nat) -> Real:
    return (i + 1) * p0(i + 1, j, k) if i + j + k <= 10 else 0
@table(30, 30, 30)
def p24(i: Nat, j: Nat, k: Nat) -> Real:
    return sum(p19(a, b, c) * p23(i - a, j - b, k - c) for a in range(i + 1) for b in range(j + 1) for c in range(k + 1)) if i + j + k <= 12 else 0
@table(30, 30, 30)
def p25(i: Nat, j: Nat, k: Nat) -> Real:
    return (1) * p24(i, j, k) + (-(10 * la)) * p21(i, j, k)
@table(30, 30, 30)
def p26(i: Nat, j: Nat, k: Nat) -> Real:
    return (1) * p25(i, j, k) + (pw) * p22(i, j, k)
@table(30, 30, 30)
def p27(i: Nat, j: Nat, k: Nat) -> Real:
    return (j + 1) * p0(i, j + 1, k) if i + j + k <= 10 else 0
@table(30, 30, 30)
def p28(i: Nat, j: Nat, k: Nat) -> Real:
    return sum(p19(a, b, c) * p27(i - a, j - b, k - c) for a in range(i + 1) for b in range(j + 1) for c in range(k + 1)) if i + j + k <= 12 else 0
@table(30, 30, 30)
def p29(i: Nat, j: Nat, k: Nat) -> Real:
    return (1) * p28(i, j, k) + (-(10 * lb)) * p21(i, j, k)
@table(30, 30, 30)
def p30(i: Nat, j: Nat, k: Nat) -> Real:
    return (1) * p29(i, j, k) + (pw) * p22(i, j, k)
@table(30, 30, 30)
def p31(i: Nat, j: Nat, k: Nat) -> Real:
    return (k + 1) * p0(i, j, k + 1) if i + j + k <= 10 else 0
@table(30, 30, 30)
def p32(i: Nat, j: Nat, k: Nat) -> Real:
    return sum(p19(a, b, c) * p31(i - a, j - b, k - c) for a in range(i + 1) for b in range(j + 1) for c in range(k + 1)) if i + j + k <= 12 else 0
@table(30, 30, 30)
def p33(i: Nat, j: Nat, k: Nat) -> Real:
    return (1) * p32(i, j, k) + (-(10 * lc)) * p21(i, j, k)
@table(30, 30, 30)
def p34(i: Nat, j: Nat, k: Nat) -> Real:
    return (1) * p33(i, j, k) + (pw) * p22(i, j, k)
@table(30, 30, 30)
def p35(i: Nat, j: Nat, k: Nat) -> Real:
    return (i + 1) * p20(i + 1, j, k) if i + j + k <= 11 else 0
@table(30, 30, 30)
def p36(i: Nat, j: Nat, k: Nat) -> Real:
    return (1) * p35(i, j, k) + (1) * p26(i, j, k)
@table(30, 30, 30)
def p37(i: Nat, j: Nat, k: Nat) -> Real:
    return (j + 1) * p20(i, j + 1, k) if i + j + k <= 11 else 0
@table(30, 30, 30)
def p38(i: Nat, j: Nat, k: Nat) -> Real:
    return (1) * p37(i, j, k) + (1) * p30(i, j, k)
@table(30, 30, 30)
def p39(i: Nat, j: Nat, k: Nat) -> Real:
    return (k + 1) * p20(i, j, k + 1) if i + j + k <= 11 else 0
@table(30, 30, 30)
def p40(i: Nat, j: Nat, k: Nat) -> Real:
    return (1) * p39(i, j, k) + (1) * p34(i, j, k)
@table(30, 30, 30)
def p41(i: Nat, j: Nat, k: Nat) -> Real:
    return (i + 1) * p26(i + 1, j, k) if i + j + k <= 11 else 0
@table(30, 30, 30)
def p42(i: Nat, j: Nat, k: Nat) -> Real:
    return sum(p20(a, b, c) * p41(i - a, j - b, k - c) for a in range(i + 1) for b in range(j + 1) for c in range(k + 1)) if i + j + k <= 23 else 0
@table(30, 30, 30)
def p43(i: Nat, j: Nat, k: Nat) -> Real:
    return sum(p26(a, b, c) * p36(i - a, j - b, k - c) for a in range(i + 1) for b in range(j + 1) for c in range(k + 1)) if i + j + k <= 24 else 0
@table(30, 30, 30)
def p44(i: Nat, j: Nat, k: Nat) -> Real:
    return (1) * p42(i, j, k) + (-1) * p43(i, j, k)
# Left out here: 216 repetitive lines, which define p45, p46, p47, p48, p49, p50, p51, p52, p53, p54, p55, p56 and more.

@table(30, 30, 30)
def p117(i: Nat, j: Nat, k: Nat) -> Real:
    return (Den) * p80(i, j, k) + (-(2 * Den)) * p79(i, j, k)
@table(30, 30, 30)
def p118(i: Nat, j: Nat, k: Nat) -> Real:
    return (1) * p117(i, j, k) + (2 * ZD) * p78(i, j, k)
@table(30, 30, 30)
def p119(i: Nat, j: Nat, k: Nat) -> Real:
    return (1) * p118(i, j, k) + (-(2 * ZD)) * p77(i, j, k)
@table(30, 30, 30)
def p120(i: Nat, j: Nat, k: Nat) -> Real:
    return (1) * p119(i, j, k) + (-(Den * cw)) * p6(i, j, k)
@table(30, 30, 30)
def p121(i: Nat, j: Nat, k: Nat) -> Real:
    return sum(p20(a, b, c) * p120(i - a, j - b, k - c) for a in range(i + 1) for b in range(j + 1) for c in range(k + 1)) if i + j + k <= 15 else 0
@table(30, 30, 30)
def p122(i: Nat, j: Nat, k: Nat) -> Real:
    return (Kb + Kc) * p83(i, j, k) + (Kc + Ka) * p95(i, j, k)
@table(30, 30, 30)
def p123(i: Nat, j: Nat, k: Nat) -> Real:
    return (1) * p122(i, j, k) + (Ka + Kb) * p107(i, j, k)
@table(30, 30, 30)
def p124(i: Nat, j: Nat, k: Nat) -> Real:
    return (1) * p123(i, j, k) + (1) * p121(i, j, k)
@table(30, 30, 30)
def p125(i: Nat, j: Nat, k: Nat) -> Real:
    return sum(p20(a, b, c) * p124(i - a, j - b, k - c) for a in range(i + 1) for b in range(j + 1) for c in range(k + 1)) if i + j + k <= 27 else 0
@table(30, 30, 30)
def p126(i: Nat, j: Nat, k: Nat) -> Real:
    return (Ka) * p92(i, j, k) + (Kb) * p104(i, j, k)
@table(30, 30, 30)
def p127(i: Nat, j: Nat, k: Nat) -> Real:
    return (1) * p126(i, j, k) + (Kc) * p116(i, j, k)
@table(30, 30, 30)
def p128(i: Nat, j: Nat, k: Nat) -> Real:
    return (1) * p127(i, j, k) + (1) * p125(i, j, k)
@table(30, 30, 30)
def p129(i: Nat, j: Nat, k: Nat) -> Real:
    return sum(p4(a, b, c) * p4(i - a, j - b, k - c) for a in range(i + 1) for b in range(j + 1) for c in range(k + 1)) if i + j + k <= 2 else 0
@table(30, 30, 30)
def p130(i: Nat, j: Nat, k: Nat) -> Real:
    return sum(p5(a, b, c) * p5(i - a, j - b, k - c) for a in range(i + 1) for b in range(j + 1) for c in range(k + 1)) if i + j + k <= 2 else 0
@table(30, 30, 30)
def p131(i: Nat, j: Nat, k: Nat) -> Real:
    return sum(p6(a, b, c) * p6(i - a, j - b, k - c) for a in range(i + 1) for b in range(j + 1) for c in range(k + 1)) if i + j + k <= 2 else 0
@table(30, 30, 30)
def p132(i: Nat, j: Nat, k: Nat) -> Real:
    return (qa) * p129(i, j, k) + (qb) * p130(i, j, k)
@table(30, 30, 30)
def p133(i: Nat, j: Nat, k: Nat) -> Real:
    return (1) * p132(i, j, k) + (qc) * p131(i, j, k)
# Left out here: 27 repetitive lines, which define p134, p135, p136, p137, p138, p139, p140, p141, p142.

# The first four make up the local energy, and the others the comparison with the Gaussian.
def family(e: Nat, i: Nat, j: Nat, k: Nat) -> Real:
    return p128(i, j, k) if e == 0 else p139(i, j, k) if e == 1 else p141(i, j, k) if e == 2 else p142(i, j, k) if e == 3 else p135(i, j, k) if e == 4 else p18(i, j, k) if e == 5 else p136(i, j, k) if e == 6 else p18(i, j, k)
def degree(f: Nat) -> Nat:
    return 29 if f == 0 else 12
def homogeneous(f: Nat, g: Nat, e: Nat, i: Nat, j: Nat, k: Nat) -> Real:
    return family(4 * f + g, i, j, k) if e + i + j + k == degree(f) else 0
@table(2, 4, 4, 30, 30, 30)
def cube(f: Nat, q: Nat, g: Nat, i: Nat, j: Nat, k: Nat) -> Real:
    return sum((homogeneous(f, g, e, i, j, k) if q == 0 else homogeneous(f, g, i, e, j, k) if q == 1 else homogeneous(f, g, i, j, e, k) if q == 2 else homogeneous(f, g, i, j, k, e)) for e in range(degree(f) + 1))

# A tree of boxes. Each leaf has the points at which log and exp are replaced by their tangents.
def boxes() -> Nat: ...
def broot(b: Nat) -> Nat: ...
def baxis(b: Nat) -> Nat: ...
def bkid(b: Nat) -> Nat: ...
def blo(b: Nat, a: Nat) -> Real: ...
def bhi(b: Nat, a: Nat) -> Real: ...
def bs(b: Nat) -> Real: ...
def bexp(b: Nat) -> Real: ...
def bgain(b: Nat) -> Real: ...
@table(2, boxes(), 4)
def mix(f: Nat, b: Nat, e: Nat) -> Real:
    return (1 if e == 0 else 1.6 * gam * Den * bgain(b) * (1 - bexp(b) + 2 * pw * (log(bs(b)) + 1) if e == 1 else -1 if e == 2 else -(2 * pw * bs(b)))) if f == 0 else 1 * (1 if e == 0 else 2 * pw * (1 - log(bs(b))) if e == 1 else -(2 * pw / bs(b)) if e == 2 else 0)
@table(30, 30)
def binomial(n: Nat, k: Nat) -> Real:
    return choose(n, k)
def passes(f: Nat, n: Nat, b: Nat) -> Nat:
    @table(3, n + 1, n + 1)
    def T(a: Nat, i: Nat, m: Nat) -> Real:
        return sum((binomial(i, j) * binomial(n - i, l) * bhi(b, a) ** j * blo(b, a) ** (i - j) if j + l == m else 0) for j in range(i + 1) for l in range(n - i + 1))
    @table(n + 1, n + 1, n + 1)
    def F(i: Nat, j: Nat, k: Nat) -> Real:
        return sum(mix(f, b, e) * cube(f, broot(b) % 4, e, i, j, k) for e in range(4))
    @table(n + 1, n + 1, n + 1)
    def G(i: Nat, z: Nat, j: Nat) -> Real:
        return sum(T(2, k, z) * F(i, j, k) for k in range(n + 1))
    @table(n + 1, n + 1, n + 1)
    def H(y: Nat, z: Nat, i: Nat) -> Real:
        return sum(T(1, j, y) * G(i, z, j) for j in range(n + 1))
    return 1 if all(0 <= sum(T(0, i, x) * H(y, z, i) for i in range(n + 1)) for x in range(n + 1) for y in range(n + 1) for z in range(n + 1)) else 0
assert 8 <= boxes() and all(broot(b) == b and all(blo(b, a) <= 0 and 1 <= bhi(b, a) for a in range(3)) for b in range(8)) and all(baxis(b) == 3 or b < bkid(b) and bkid(b) + 1 < boxes() and broot(bkid(b)) == broot(b) and broot(bkid(b) + 1) == broot(b) and all(blo(bkid(b), a) <= blo(b, a) and bhi(b, a) <= bhi(bkid(b) + 1, a) and (blo(bkid(b) + 1, a) <= bhi(bkid(b), a) if a == baxis(b) else bhi(b, a) <= bhi(bkid(b), a) and blo(bkid(b) + 1, a) <= blo(b, a)) for a in range(3)) for b in range(boxes()))
assert all(0 < bs(b) and 0 <= bgain(b) and bgain(b) <= exp(bexp(b)) for b in range(boxes()))
assert all(baxis(b) != 3 or passes(broot(b) // 4, degree(broot(b) // 4), b) == 1 for b in range(boxes()))

klo = real(612050000000000000000000…(160 characters)) / 134724308761389491514778…(161 characters)
khi = real(306025000000000000000000…(161 characters)) / 673621543806947457573891…(161 characters)

# ---- The precise trial function. ----
# phi = tail + (1-u)^4 (1-t)^3 sum C(l,i,m) Legendre_l(y) x^i t^lam(m), with u = r12/(LL+r12), t = s/(LL+s), x = u/t.
def size(i: Nat) -> Nat: ...
def const(i: Nat) -> Real: ...
NL = size(0)
NI = size(1)
NT = size(2)
NF = size(3)
NE = size(4)
LL = const(0)
eta = const(1)
kap = const(2)
# Adding and subtracting this drops digits that no longer matter, which saves time.
@table(2)
def huge(w: Nat) -> Real:
    return real(2) ** size(10 + w)
def lampart(m: Nat, k: Nat) -> Real: ...
@table(NT)
def lam(m: Nat) -> Real:
    return lampart(m, 0) + lampart(m, 1)
# The numbers of powers of t in each row: of the trial function, half way through the operator, and of the result.
def cn(l: Nat, i: Nat) -> Nat: ...
def bn(l: Nat, i: Nat) -> Nat: ...
def en(l: Nat, i: Nat) -> Nat: ...
def xlow(l: Nat) -> Nat: ...
def xnum(l: Nat) -> Nat: ...
# Where the exponents lam + d, lam - d and the integer k are in the list.
def fwd(m: Nat, d: Nat) -> Nat: ...
def back(m: Nat, d: Nat) -> Nat: ...
def pos(k: Nat) -> Nat: ...
def ndeg(v: Nat, o: Nat) -> Nat: ...
def band(v: Nat, o: Nat) -> Nat: ...

# Decoding. The proof uses nothing about this part: any table C gives a valid trial function.
# The coefficients of orthonormal functions of x and t are stored in blocks of rows, as rounded LU factors of low rank.
def word(i: Nat) -> Nat: ...
def rise(k: Nat, i: Nat) -> Nat: ...
def startbyte(k: Nat, l: Nat, i: Nat) -> Nat: ...
@table(NL, NI)
def rowstart(l: Nat, i: Nat) -> Nat:
    return sum(startbyte(k, l, i) * 256 ** k for k in range(4))
def rowcount(l: Nat, i: Nat) -> Nat: ...
def rowblock(l: Nat, i: Nat) -> Nat: ...
def roworder(l: Nat, i: Nat) -> Nat: ...
def rowunit(l: Nat, i: Nat) -> Real: ...
def colorder(b: Nat, m: Nat) -> Nat: ...
def colunit(b: Nat, m: Nat) -> Real: ...
def pivotrow(b: Nat, k: Nat) -> Nat: ...
NM = size(7)
@table(size(8))
def width(i: Nat) -> Nat:
    return (0 if i == 0 else width(i - 1)) + rise(0, i) + 256 * rise(1, i) - 640
@table(size(8))
def offset(i: Nat) -> Nat:
    return 0 if i == 0 else offset(i - 1) + width(i - 1)
def digit(at: Nat, w: Nat) -> Nat:
    return (word(at // 32) + 4294967296 * word(at // 32 + 1)) // 2 ** (at % 32) % 2 ** w
@table(size(8))
def integer(i: Nat) -> Real:
    return 0 if width(i) == 0 else (-1) ** digit(offset(i), 1) * (real(2) ** (width(i) - 1) + sum(digit(offset(i) + 1 + 32 * k, min(32, width(i) - 1 - 32 * k)) * real(2) ** (32 * k) for k in range((width(i) + 30) // 32)))
def factor(l: Nat, i: Nat, q: Nat) -> Real:
    return integer(rowstart(l, i) + q) if q < rowcount(l, i) else 0
@table(size(9), NM, NM)
def ratio(b: Nat, q: Nat, k: Nat) -> Real:
    return factor(pivotrow(b, k) // NI, pivotrow(b, k) % NI, q) / factor(pivotrow(b, k) // NI, pivotrow(b, k) % NI, k) if k < q and pivotrow(b, k) < NL * NI else 0
@table(NL, NI, NM)
def stored(l: Nat, i: Nat, m: Nat) -> Real:
    b = rowblock(l, i)
    q = colorder(b, m)
    return rowunit(l, i) * colunit(b, m) * (factor(l, i, q) + sum(integer(rowstart(l, i) + k) * ratio(b, q, k) for k in range(min(q, min(roworder(l, i), rowcount(l, i)))))) if m < cn(l, i) else 0
@table(NM, NM)
def residue(a: Nat, m: Nat) -> Real:
    return (0 if m < a else prod((lam(a) + lam(k) + 4) / (lam(a) - lam(k)) for k in range(a))) if m <= a else residue(a, m - 1) * (lam(a) + lam(m - 1) + 4) / (lam(a) - lam(m))
@table(NM, NM)
def muntz(a: Nat, m: Nat) -> Real:
    return residue(a, m) * sqrt(2 * lam(m) + 4)
@table(NL, NM, NI)
def halfway(l: Nat, a: Nat, i: Nat) -> Real:
    return sum(muntz(a, a + k) * stored(l, i, a + k) for k in range(cn(l, i) - a))
@table(NL, NI, NI)
def jacobi(l: Nat, i: Nat, n: Nat) -> Real:
    return (-1) ** (n - i) * choose(n + i + 1, n - l) * choose(n - l, i - l) * sqrt((n + 1) * (2 * l + 1)) if l <= i and i <= n and 0 < cn(l, n) else 0
@table(NL, NI, NM)
def C(l: Nat, i: Nat, m: Nat) -> Real:
    return sum(jacobi(l, i, i + k) * halfway(l, m, i + k) for k in range(sum((1 if m < cn(l, i + j) else 0) for j in range(NI - i)))) if m < cn(l, i) else 0

# A polynomial within eta of exp(-r12) / (1-u)^5, because it nearly solves the same differential equation.
def fdigit(j: Nat, k: Nat) -> Real: ...
@table(NF + 2)
def Fc(j: Nat) -> Real:
    return sum(fdigit(j, k) * real(2) ** (50 * k) for k in range(size(5))) / real(2) ** size(6) if j < NF else 0
@table(NF + 1, NF + 1)
def cheb(n: Nat, j: Nat) -> Real:
    return (real(1) if j == 0 else 0) if n == 0 else (-1 if j == 0 else real(2) if j == 1 else 0) if n == 1 else (0 if j == 0 else 4 * cheb(n - 1, j - 1)) - 2 * cheb(n - 1, j) - cheb(n - 2, j)
def miss(j: Nat) -> Real:
    return (real(j) + 1) * Fc(j + 1) + (LL - 5 - 2 * real(j)) * Fc(j) + (0 if j == 0 else (real(j) + 4) * Fc(j - 1))
tau = miss(NF) / cheb(NF, NF)
taub = (miss(NF - 1) - tau * cheb(NF, NF - 1)) / cheb(NF - 1, NF - 1)
defect = abs(tau) + abs(taub) + sum(abs(miss(j) - tau * cheb(NF, j) - taub * cheb(NF - 1, j)) for j in range(NF + 1))

# The operator's 47 terms, the weight 1/(r13 r23) as a 48th, and the action of both on the tail.
def eighths(n: Nat) -> Real:
    return (real(n) - 5000) / 8
def form(a: Nat, b: Nat, c: Nat, d: Nat, e: Nat, f: Nat, g: Nat, h: Nat, i: Nat, j: Nat, z: Nat, k: Real) -> Real:
    return eighths(a) + charge * eighths(z) + kone * (eighths(b) + kone * eighths(c)) + k * (eighths(d) + kone * eighths(e)) + LL * (eighths(f) + kone * (eighths(g) + kone * eighths(h)) + charge * (eighths(i) + kone * eighths(j)))
def code(t: Nat) -> Nat:
    return (((((1 if t < 1 else (2 if t < 2 else 11)) if t < 3 else (12 if t < 4 else (22 if t < 5 else 100))) if t < 6 else ((101 if t < 7 else (111 if t < 8 else 120)) if t < 9 else (200 if t < 10 else (220 if t < 11 else 1000)))) if t < 12 else (((1010 if t < 13 else (1020 if t < 14 else 2000)) if t < 15 else (2020 if t < 16 else (10001 if t < 17 else 10002))) if t < 18 else ((10012 if t < 19 else (10100 if t < 20 else 10101)) if t < 21 else (10200 if t < 22 else (11000 if t < 23 else 12000))))) if t < 24 else ((((20002 if t < 25 else (20100 if t < 26 else 20200)) if t < 27 else (21000 if t < 28 else (22000 if t < 29 else 30000))) if t < 30 else ((30010 if t < 31 else (30020 if t < 32 else 40000)) if t < 33 else (40001 if t < 34 else (40011 if t < 35 else 40100)))) if t < 36 else (((40110 if t < 37 else (40120 if t < 38 else 50000)) if t < 39 else (50001 if t < 40 else (50100 if t < 41 else 50110))) if t < 42 else ((70000 if t < 43 else (70010 if t < 44 else 70020)) if t < 45 else (80000 if t < 46 else (80010 if t < 47 else 0))))))
def weight(t: Nat, k: Real) -> Real:
    return (((((form(4996, 5008, 5000, 5000, 5000, 5000, 5000, 5000, 5000, 5000, 5000, k) if t < 1 else form(4998, 5000, 5000, 4992, 5000, 5000, 5000, 5000, 5000, 5000, 5000, k)) if t < 2 else (form(5004, 5000, 5000, 5000, 5000, 5000, 5000, 5000, 5000, 5000, 5000, k) if t < 3 else (form(5004, 4992, 5000, 5000, 5000, 5000, 5000, 5000, 5000, 5000, 5000, k) if t < 4 else form(4998, 5000, 5000, 5000, 5000, 5000, 5000, 5000, 5000, 5000, 5000, k)))) if t < 5 else ((form(4996, 5000, 5000, 5000, 5000, 5000, 5000, 5000, 5000, 5000, 5000, k) if t < 6 else (form(4996, 5008, 5000, 5000, 5000, 5000, 5000,  … (3662 more characters)
def tailop(a: Nat, b: Nat, c: Nat, k: Real) -> Real:
    return ((((((real(0) if c < 1 else (form(5016, 5000, 5000, 5000, 5000, 5000, 5000, 5000, 5000, 5000, 5000, k) if c < 2 else real(0))) if c < 3 else real(0)) if b < 1 else ((real(0) if c < 1 else (form(5000, 5032, 4968, 5048, 5000, 5000, 5000, 5000, 5000, 5000, 5000, k) if c < 2 else form(4928, 4968, 5032, 4904, 5000, 4984, 5000, 5000, 5000, 5000, 5000, k))) if c < 3 else ((form(5024, 5000, 5000, 5048, 5000, 5000, 5000, 5000, 5000, 5000, 5000, k) if c < 4 else real(0)) if c < 5 else real(0)))) if b < 2 else (((real(0) if c < 1 else (form(4996, 4984, 5016, 4976, 5000, 5000, 5000, 5000, 5000, … (4759 more characters)
def tailphi(a: Nat, b: Nat, c: Nat, k: Real) -> Real:
    return ((((real(0) if b < 1 else ((form(5016, 5000, 5000, 5000, 5000, 5000, 5000, 5000, 5000, 5000, 5000, k) if c < 1 else (form(4992, 5000, 5000, 5000, 5000, 5000, 5000, 5000, 5000, 5000, 5000, k) if c < 2 else real(0))) if c < 3 else real(0))) if b < 2 else (((real(0) if c < 1 else (form(4956, 5000, 5000, 5000, 5000, 5000, 5000, 5000, 5000, 5000, 5000, k) if c < 2 else form(5020, 5000, 5000, 5000, 5000, 5000, 5000, 5000, 5000, 5000, 5000, k))) if c < 3 else real(0)) if b < 3 else (((real(0) if c < 1 else (real(0) if c < 2 else form(5040, 5000, 5000, 5000, 5000, 5000, 5000, 5000, 5000, 5000, 5000, k))) if c < 3 else ((form(4984, 5000, 5000, 5000, 5000, 5000, 5000, 5000, 5000, 5000, 5000, k) if c < 4 else real(0)) if c < 5 else real(0))) if b < 4 else (real(0) if c < 3 else ((form(4988, 5000, 5000, 5000, 5000, 5000, 5000, 5000, 5000, 5000, 5000, k) if c < 4 else form(5004, 5000, 5000, 5000, 5000, 5000, 5000, 5000, 5000, 5000, 5000, k)) if c < 5 else real(0)))))) if a < 1 else (real(0) if b < 2 else (((real(0) if c < 1 else (form(4996, 5008, 5000, 5000, 5000, 5000, 5000, 5000, 5000, 5000, 5000, k) if c < 2 else form(5004, 4992, 5000, 5000, 5000, 5000, 5000, 5000, 5000, 5000, 5000, k))) if c < 3 else real(0)) if b < 3 else (((real(0) if c < 1 else (real(0) if c < 2 else form(5008, 4984, 5000, 5000, 5000, 5000, 5000, 5000, 5000, 5000, 5000, k))) if c < 3 else ((form(4992, 5016, 5000, 5000, 5000, 5000, 5000, 5000, 5000, 5000, 5000, k) if c < 4 else real(0)) if c < 5 else real(0))) if b < 4 else (real(0) if c < 3 else ((form(4996, 5008, 5000, 5000, 5000, 5000, 5000, 5000, 5000, 5000, 5000, k) if c < 4 else form(5004, 4992, 5000, 5000, 5000, 5000, 5000, 5000, 5000, 5000, 5000, k)) if c < 5 else real(0))))))) if a < 2 else real(0))
def tO(t: Nat) -> Nat:
    return code(t) // 10000
def tH(t: Nat) -> Nat:
    return code(t) // 1000 % 10
def tM(t: Nat) -> Nat:
    return code(t) // 100 % 10
def tA(t: Nat) -> Nat:
    return code(t) // 10 % 10
def tB(t: Nat) -> Nat:
    return code(t) % 10
def base(o: Nat) -> Nat:
    return 2 + o // 3 - o % 3
# Two operators: 2 (H - E) for v = 0, and 1 / (r13 r23) for v = 1.
def va(v: Nat) -> Real:
    return real(1) if v == 0 else 0
def vp(v: Nat) -> Real:
    return real(0) if v == 0 else 1
@table(2, 48)
def wg(v: Nat, t: Nat) -> Real:
    return (vp(v) if t == 47 else va(v) * weight(t, klo)) * LL ** tH(t)
@table(2, 4, 5, 7)
def ta(v: Nat, a: Nat, b: Nat, c: Nat) -> Real:
    return va(v) * tailop(a, b, c, klo) + vp(v) * tailphi(a, b, c, klo)
def ypow(a: Nat, n: Nat) -> Real:
    return (1 if a < 2 else 2 / 3 if a == 2 else 2 / 5) if a == n else (1 / 3 if a == 2 else 3 / 5) if a == n + 2 else 0

def fcoef(m: Nat, k: Real, i: Real, b: Nat) -> Real:
    return 1 if m == 0 else (i if b == 0 else -(i + k)) if m == 1 else i * (i - 1) if b == 0 else -2 * i * (i + k) if b == 1 else (i + k) * (i + k + 1)
def cf(h: Nat, p: Nat, m: Nat, k: Real, i: Real, d: Nat) -> Real:
    return sum((choose(p, a) * (-1) ** a * fcoef(m, k, i, b) if h + a + b == d else 0) for a in range(p + 1) for b in range(m + 1))
@table(48, NI, 7)
def Ru(t: Nat, i: Nat, d: Nat) -> Real:
    return cf(tH(t), 4 - base(tO(t)) - tH(t), tM(t), 4, i, d)
@table(NI + 7, NT, 9, 7)
def Zt(i: Nat, m: Nat, o: Nat, d: Nat) -> Real:
    return cf(0, base(o), o // 3, 3, lam(m) - i, d)
def yto(k: Nat, l: Nat, d: Nat) -> Nat:
    return l + 2 * d - 1 if k % 2 == 1 else l
def yby(k: Nat, l: Real, d: Real) -> Real:
    return d if k == 0 else l * (l + 1) / (2 * l + 1) * (1 - 2 * d) if k == 1 else -(l * (l + 1)) * d if k == 2 else (l + d) / (2 * l + 1)
def ymat(f: Nat, g: Nat, h: Nat, n: Nat, l: Nat) -> Real:
    return sum((yby(f, l, a) * yby(g, yto(f, l, a), b) * yby(h, yto(g, yto(f, l, a), b), c) if yto(h, yto(g, yto(f, l, a), b), c) == n else 0) for a in range(2) for b in range(2) for c in range(2))
@table(48, NL + 3, NL)
def Ty(t: Nat, n: Nat, l: Nat) -> Real:
    return ymat(tB(t), 3 if 0 < tA(t) else 0, 3 if 1 < tA(t) else 0, n, l)
def Kf(v: Nat, o: Nat, n: Nat, l: Nat, i: Nat, d: Nat) -> Real:
    return sum((wg(v, t) * Ty(t, n, l) * Ru(t, i, d) if tO(t) == o else 0) for t in range(48))
def tailpart(v: Nat, n: Nat, j: Nat, m: Nat) -> Real:
    return sum((Fc(j - (b + 1)) * sum(ta(v, a, b, c) * ypow(a, n) for a in range(4)) if b + 1 <= j and j - (b + 1) < NF and pos(j - (b + 1) + c) == m else 0) for b in range(5) for c in range(7)) if n < 4 else 0

# The triangular factors of the Gram matrices of the powers of t and of x.
def ct(m: Nat) -> Real:
    return lam(m) + 2
def cx(i: Nat) -> Real:
    return i + 1 / 2
@table(NT, NT)
def rt(a: Nat, k: Nat) -> Real:
    return (ct(a) - ct(k)) / (ct(a) + ct(k))
@table(NE, NE)
def rx(a: Nat, k: Nat) -> Real:
    return (cx(a) - cx(k)) / (cx(a) + cx(k))
@table(NT, NT)
def Ut(n: Nat, a: Nat) -> Real:
    return 0 if a < n else prod(rt(a, k) for k in range(n)) / (ct(a) + ct(n))

# The n-th Legendre component's share of the energy, provided that its shares of the squared residual
# and of the expectation of 1 / (r13 r23) are within the given limits. Otherwise it is 1.
def most(n: Nat) -> Real: ...
def least(n: Nat) -> Real: ...
def tnum(n: Nat) -> Nat: ...
def share(n: Nat) -> Real:
    @table(2, NI, 9, 7, 5)
    def K(w: Nat, i: Nat, o: Nat, d: Nat, e: Nat) -> Real:
        return Kf(w, o, n, n - band(w, o) + e, i, d) if d < ndeg(w, o) and e < min(n + band(w, o) + 1, NL) - (n - band(w, o)) else 0
    @table(2, NI + 7, 9, tnum(n))
    def B(w: Nat, j: Nat, o: Nat, m: Nat) -> Real:
        return sum((K(w, j - d, o, d, e) * C(n - band(w, o) + e, j - d, back(m, d)) if d <= j and j - d < NI and back(m, d) < cn(n - band(w, o) + e, j - d) else 0) for d in range(ndeg(w, o)) for e in range(min(n + band(w, o) + 1, NL) - (n - band(w, o)))) if m < bn(n, j) else 0
    def entry(w: Nat, j: Nat, m: Nat) -> Real:
        return sum((Zt(j - base(o), back(m, d), o, d) * B(w, j - base(o), o, back(m, d)) if base(o) <= j and j - base(o) < NI + 7 and back(m, d) < bn(n, j - base(o)) else 0) for o in range(9) for d in range(base(o) + o // 3 + 1)) + tailpart(w, n, j, m) if m < en(n, j) else 0
    @table(2, xnum(n), tnum(n))
    def E(w: Nat, i: Nat, m: Nat) -> Real:
        return entry(w, xlow(n) + i + 1, m)
    @table(2, tnum(n), xnum(n))
    def T(w: Nat, m: Nat, i: Nat) -> Real:
        return sum(Ut(m, m + j) * E(w, i, m + j) for j in range(en(n, xlow(n) + i + 1) - m)) + huge(w) - huge(w)
    @table(xnum(n), xnum(n))
    def Ux(i: Nat, a: Nat) -> Real:
        return 0 if a < i else prod(rx(xlow(n) + a, xlow(n) + k) for k in range(i)) / (cx(xlow(n) + a) + cx(xlow(n) + i))
    @table(2, tnum(n), xnum(n))
    def Y(w: Nat, m: Nat, i: Nat) -> Real:
        return sum(Ux(i, i + j) * T(w, m, i + j) for j in range(xnum(n) - i))
    def inner(v: Nat, w: Nat) -> Real:
        return 8 / (2 * real(n) + 1) * sum(ct(m) * cx(xlow(n) + i) * (Y(v, m, i) * Y(w, m, i)) for m in range(tnum(n)) for i in range(xnum(n)))
    return inner(0, 1) if inner(0, 0) <= most(n) and least(n) <= inner(1, 1) and inner(1, 1) <= const(3) else 1

assert 7 <= LL and 0 < eta and 0 < kap and kap <= 1 / 2 and 0 < NL and NI + 11 <= NE and NF + 6 <= NE and abs(Fc(0) - 1) <= eta and defect <= eta
assert all(eta * sum(abs(ta(v, a, b, c)) for b in range(5) for c in range(7) for a in range(4)) <= kap for v in range(2))
assert all(0 <= lam(m) and all((NT <= fwd(m, d) or back(fwd(m, d), d) == m) and (NT <= back(m, d) or fwd(back(m, d), d) == m and lam(m) == lam(back(m, d)) + d) for d in range(7)) for m in range(NT))
assert all(ndeg(v, o) <= 7 and band(v, o) <= 2 and all(0 < base(o) or cn(l, 0) == 0 or Kf(v, o, n, l, 0, 0) == 0 for n in range(NL + 3) for l in range(NL)) for v in range(2) for o in range(9))
assert all(wg(v, t) == 0 or 4 - base(tO(t)) + tM(t) < ndeg(v, tO(t)) and all(l <= n + band(v, tO(t)) and n <= l + band(v, tO(t)) or Ty(t, n, l) == 0 for n in range(NL + 3) for l in range(NL)) for v in range(2) for t in range(48))
assert all(cn(l, i) <= NT and all(n + 2 < l or l + 2 < n or all(fwd(m, d) < bn(n, i + d) for d in range(7) for m in range(cn(l, i))) for n in range(NL + 3)) for l in range(NL) for i in range(NI))
assert all(bn(n, i) <= NT and all(fwd(m, d) < en(n, i + a) for a in range(5) for d in range(7) for m in range(bn(n, i))) for n in range(NL + 3) for i in range(NI + 7))
assert all(xlow(n) + xnum(n) < NE and all(en(n, j) <= NT and (j == 0 or en(n, j) == 0 or xlow(n) < j and j <= xlow(n) + xnum(n)) for j in range(NE)) for n in range(NL + 3))
assert all(lam(pos(j + c)) == real(j) + c and pos(j + c) < en(n, j + (b + 1)) for n in range(4) for j in range(NF) for b in range(5) for c in range(7))
assert all(tnum(n) <= NT and all(en(n, j) <= tnum(n) for j in range(NE)) for n in range(NL + 3))
@table(NL + 3)
def shares(n: Nat) -> Real:
    return share(n)
assert all(shares(n) < 1 for n in range(NL + 3))
energy = show(sum(shares(n) for n in range(NL + 3)))
residual = show(sum(most(n) for n in range(NL + 3)))
moment = show(sum(least(n) for n in range(NL + 3)))
slop = kap * (residual + sum(const(3) for n in range(NL + 3)) + 1)
# Temple's condition at the lower mass, and by Hardy's inequality a negative energy at the upper mass.
assert residual + slop < cw * (energy - slop) and energy + slop < (klo - khi) / 4 * (moment - slop) and khi <= klo
```

The certificate's arrays, by value or by size: roughcoef: 12 × 12 × 12 × 12; boxes = 1628; broot: 1628; baxis: 1628; bkid: 1628; blo: 1628 × 3; bhi: 1628 × 3; bs: 1628; bexp: 1628; bgain: 1628; rowcount: 144 × 225; rowblock: 144 × 225; roworder: 144 × 225; rowunit: 144 × 225; colorder: 26 × 420; colunit: 26 × 420; pivotrow: 26 × 420; cn: 144 × 225; word: 4409228; rise: 2 × 4981449; startbyte: 4 × 144 × 225; size = [144, 225, 760, 473, 479, 31, 882, 420, 4981449, 26, 1099, 1356]; const = [180.0, 6.624337284222476e-170, 1.7365302730352168e-164, 0.00021745146091570482]; lampart: 760 × 2; bn: 147 × 232; en: 147 × 479; xlow: 147; xnum: 147; fwd: 760 × 7; back: 760 × 7; pos: 479; ndeg = [[5, 6, 7, 2, 4, 5, 0, 2, 3], [3, 0, 0, 0, 0, 0, 0, 0, 0]]; band = [[2, 1, 0, 2, 2, 1, 0, 2, 1], [0, 0, 0, 0, 0, 0, 0, 0, 0]]; fdigit: 473 × 31; tnum: 147; most: 147; least: 147.

The calls to `show` printed:

```text
[2.880819435359565687902976e-159 +/- 2.07e-170]
[9.591791097724782093258185e-162 +/- 3.54e-187]
[7.174839946441802201810213e-6 +/- 1.53e-31]
```

## Proof

Comments that start with `-->` or `/->` are Lean's own output: what is new in the first goal and its hypotheses before the next tactic, apart from very long entries. In them, … is a subterm that hasn't changed since that goal or hypothesis was last shown.

```lean
set_option exponentiation.threshold 457

/-! ## The internal coordinates, and calculus in them -/
noncomputable section
namespace TB
open Filter Topology Set
open scoped ContDiff

/-- The positions of the nucleus and of the third particle, relative to the electron. -/
abbrev X := Space × Space

instance : (volume : Measure X).IsAddHaarMeasure := Measure.prod.instIsAddHaarMeasure _ _

def r12 (p : X) : ℝ := ‖p.1‖
def r23 (p : X) : ℝ := ‖p.2‖
def r13 (p : X) : ℝ := ‖p.1 - p.2‖
def Om : Set X := {p | 0 < r12 p ∧ 0 < r13 p ∧ 0 < r23 p}

@[fun_prop] lemma cont_r12 : Continuous r12 := by unfold r12; fun_prop
@[fun_prop] lemma cont_r13 : Continuous r13 := by unfold r13; fun_prop
@[fun_prop] lemma cont_r23 : Continuous r23 := by unfold r23; fun_prop

lemma tri (p : X) : r23 p ≤ r12 p + r13 p ∧ r13 p ≤ r12 p + r23 p ∧ r12 p ≤ r13 p + r23 p :=
  ⟨by simpa [r12, r13, r23] using norm_sub_le p.1 (p.1 - p.2), norm_sub_le _ _,
    by simpa [r12, r13, r23] using norm_add_le (p.1 - p.2) p.2⟩

lemma isOpen_Om : IsOpen Om :=
  (isOpen_lt continuous_const cont_r12).and
    ((isOpen_lt continuous_const cont_r13).and (isOpen_lt continuous_const cont_r23))

def L12 : X →L[ℝ] Space := .fst ℝ _ _
def L23 : X →L[ℝ] Space := .snd ℝ _ _
def L13 : X →L[ℝ] Space := L12 - L23
def ek (k : Fin 3) : Space := EuclideanSpace.single k 1

lemma ae_Om : ∀ᵐ p : X, p ∈ Om := by
  have h (L : X →L[ℝ] Space) (v : X) (hv : L v ≠ 0) : ∀ᵐ p : X, 0 < ‖L p‖ := by
    have := Measure.addHaar_submodule (volume : Measure X) (LinearMap.ker L.toLinearMap)
      (fun h => hv (by simpa using Submodule.eq_top_iff'.1 h v))
    --> this : volume ↑(↑L).ker = 0
    filter_upwards [measure_eq_zero_iff_ae_notMem.1 this] with p hp
    --> p : X;  hp : p ∉ ↑(↑L).ker
    simpa using hp
  filter_upwards [h L12 (ek 0, 0) (by simp [L12, ek]), h L13 (ek 0, 0) (by simp [L13, L12, L23, ek]),
    h L23 (0, ek 0) (by simp [L23, ek])] with p a b c using ⟨a, b, c⟩

/-- Inverse masses, in units in which those of the nucleus and the electron add up to 1. -/
structure Par where
  k1 : ℝ
  k3 : ℝ
  Z : ℝ

def Par.Ok (P : Par) : Prop := 0 < P.k1 ∧ P.k1 < 1 ∧ 0 < P.k3
abbrev Ix := Fin 3 × Fin 3
def Par.k (P : Par) (i : Ix) : ℝ := ![P.k1, 1 - P.k1, P.k3] i.1
def dir (i : Ix) : X := ((![1, -1, 0] i.1 : ℝ) • ek i.2, (![0, -1, 1] i.1 : ℝ) • ek i.2)
def pd (i : Ix) (f : X → ℝ) (p : X) : ℝ := fderiv ℝ f p (dir i)
def Gam (P : Par) (f g : X → ℝ) (p : X) : ℝ := ∑ i, P.k i * (pd i f p * pd i g p)
def Lap (P : Par) (f : X → ℝ) (p : X) : ℝ := ∑ i, P.k i * pd i (pd i f) p
def Pot (P : Par) (p : X) : ℝ := 1 - 2 / r12 p + 2 * P.Z / r13 p - 2 * P.Z / r23 p
def Op (P : Par) (f : X → ℝ) (p : X) : ℝ := Pot P p * f p - Lap P f p
def Qf (P : Par) (f : X → ℝ) : ℝ := ∫ p, (Gam P f f p + Pot P p * f p ^ 2)
def Test (f : X → ℝ) : Prop := ContDiff ℝ ∞ f ∧ HasCompactSupport f
def Stable (P : Par) : Prop := ∀ f, Test f → 0 ≤ Qf P f
def Sm (f : X → ℝ) : Prop := ∀ p ∈ Om, ContDiffAt ℝ ∞ f p

variable {P : Par} {f g h : X → ℝ} {p : X} {i : Ix}

lemma Par.Ok.k (h : P.Ok) (i : Ix) : 0 < P.k i := by
  obtain ⟨i, j⟩ := i
  --> i j : Fin 3  ⊢ 0 < P.k (i, j)
  fin_cases i <;> simp [Par.k, h.1, h.2.1, h.2.2]

lemma Gam_nonneg (h : P.Ok) (f : X → ℝ) (p : X) : 0 ≤ Gam P f f p :=
  Finset.sum_nonneg fun i _ => mul_nonneg (h.k i).le (mul_self_nonneg _)

lemma Gam_comm : Gam P f g p = Gam P g f p := by simp only [Gam, mul_comm]

lemma pd_smooth (h : ContDiffAt ℝ ∞ f p) (i : Ix) : ContDiffAt ℝ ∞ (pd i f) p :=
  (h.fderiv_right (by simp)).clm_apply contDiffAt_const
lemma Sm.pd (h : Sm f) (i : Ix) : Sm (pd i f) := fun p hp => pd_smooth (h p hp) i
lemma Sm.d (h : Sm f) (hp : p ∈ Om) : DifferentiableAt ℝ f p := (h p hp).differentiableAt (by simp)
lemma Sm.const (c : ℝ) : Sm fun _ => c := fun _ _ => contDiffAt_const
lemma Sm.add (hf : Sm f) (hg : Sm g) : Sm fun p => f p + g p := fun p h => (hf p h).add (hg p h)
lemma Sm.sub (hf : Sm f) (hg : Sm g) : Sm fun p => f p - g p := fun p h => (hf p h).sub (hg p h)
lemma Sm.mul (hf : Sm f) (hg : Sm g) : Sm fun p => f p * g p := fun p h => (hf p h).mul (hg p h)
lemma Sm.div (hf : Sm f) (hg : Sm g) (h0 : ∀ p ∈ Om, g p ≠ 0) : Sm fun p => f p / g p :=
  fun p h => (hf p h).div (hg p h) (h0 p h)
lemma Sm.sum {ι} (s : Finset ι) {f : ι → X → ℝ} (hf : ∀ i, Sm (f i)) : Sm fun p => ∑ i ∈ s, f i p :=
  fun p h => ContDiffAt.sum fun i _ => hf i p h
lemma Sm.gam (hf : Sm f) (hg : Sm g) : Sm (Gam P f g) :=
  Sm.sum _ fun i => (Sm.const _).mul ((hf.pd i).mul (hg.pd i))
lemma Sm.lap (hf : Sm f) : Sm (Lap P f) := Sm.sum _ fun i => (Sm.const _).mul ((hf.pd i).pd i)
lemma sm12 : Sm r12 := fun _ h => L12.contDiff.contDiffAt.norm ℝ (norm_pos_iff.1 h.1)
lemma sm13 : Sm r13 := fun _ h => L13.contDiff.contDiffAt.norm ℝ (norm_pos_iff.1 h.2.1)
lemma sm23 : Sm r23 := fun _ h => L23.contDiff.contDiffAt.norm ℝ (norm_pos_iff.1 h.2.2)
lemma smPot : Sm (Pot P) :=
  (((Sm.const _).sub ((Sm.const _).div sm12 fun _ h => h.1.ne')).add
    ((Sm.const _).div sm13 fun _ h => h.2.1.ne')).sub ((Sm.const _).div sm23 fun _ h => h.2.2.ne')
lemma Sm.op (hf : Sm f) : Sm (Op P f) := (smPot.mul hf).sub hf.lap

lemma pd_congr (h : ∀ q ∈ Om, f q = g q) (hp : p ∈ Om) : pd i f p = pd i g p := by
  unfold pd; /-> ⊢ (fderiv ℝ f p) (dir i) = (fderiv ℝ g p) (dir i) -/ rw [(eventuallyEq_of_mem (isOpen_Om.mem_nhds hp) h).fderiv_eq]
lemma Sm.congr (hf : Sm f) (h : ∀ q ∈ Om, g q = f q) : Sm g := fun p hp =>
  (hf p hp).congr_of_eventuallyEq (eventuallyEq_of_mem (isOpen_Om.mem_nhds hp) h)
lemma Lap_congr (h : ∀ q ∈ Om, f q = g q) (hp : p ∈ Om) : Lap P f p = Lap P g p :=
  Finset.sum_congr rfl fun i _ => by rw [pd_congr (fun q hq => pd_congr h hq) hp]
@[simp] lemma pd_const (c : ℝ) : pd i (fun _ => c) = fun _ => 0 := by ext; simp [pd]
lemma pd_add (hf : Sm f) (hg : Sm g) (hp : p ∈ Om) :
    pd i (fun p => f p + g p) p = pd i f p + pd i g p := by
  simp [pd, fderiv_fun_add (hf.d hp) (hg.d hp)]
lemma pd_mul (hf : Sm f) (hg : Sm g) (hp : p ∈ Om) :
    pd i (fun p => f p * g p) p = f p * pd i g p + g p * pd i f p := by
  simp [pd, fderiv_fun_mul (hf.d hp) (hg.d hp)]
lemma pd_comp {a : ℝ → ℝ} {a' : ℝ} (hf : Sm f) (hp : p ∈ Om) (ha : HasDerivAt a a' (f p)) :
    pd i (fun p => a (f p)) p = a' * pd i f p := by
  have : HasFDerivAt (fun p => a (f p)) _ p := ha.comp_hasFDerivAt p (hf.d hp).hasFDerivAt
  --> this : HasFDerivAt (fun p => a (f p)) (a' • fderiv ℝ f p) p
  simp [pd, this.fderiv]

@[simp] lemma Lap_const (c : ℝ) : Lap P (fun _ => c) p = 0 := by simp [Lap]
lemma Lap_add (hf : Sm f) (hg : Sm g) (hp : p ∈ Om) :
    Lap P (fun p => f p + g p) p = Lap P f p + Lap P g p := by
  simp only [Lap, ← Finset.sum_add_distrib]
  --> ⊢ ∑ i, P.k i * pd i (pd i fun p => f p + g p) p = ∑ x, (P.k x * pd x (pd x f) p + P.k x * pd x (pd x g) p)
  refine Finset.sum_congr rfl fun i _ => ?_
  --> i : Ix;  x✝ : i ∈ Finset.univ
  --> ⊢ P.k i * pd i (pd i fun p => f p + g p) p = P.k i * pd i (pd i f) p + P.k i * pd i (pd i g) p
  rw [pd_congr (fun q hq => pd_add hf hg hq) hp, pd_add (hf.pd i) (hg.pd i) hp]; /-> ⊢ P.k i * (pd i (pd i f) p + pd i (pd i g) p) = P.k i * pd i (pd i f) p + P.k i * pd i (pd i g) p -/ ring
lemma Lap_mul (hf : Sm f) (hg : Sm g) (hp : p ∈ Om) :
    Lap P (fun p => f p * g p) p = f p * Lap P g p + g p * Lap P f p + 2 * Gam P f g p := by
  simp only [Lap, Gam, Finset.mul_sum, ← Finset.sum_add_distrib]
  --> ⊢ ∑ i, P.k i * pd i (pd i fun p => f p * g p) p = ∑ x, (f p * (P.k x * pd x (pd x g) p) + g p * (P.k x * pd x (pd x f) p) + 2 * (P.k x * (pd x f p * pd x g p)))
  refine Finset.sum_congr rfl fun i _ => ?_
  --> i : Ix;  x✝ : i ∈ Finset.univ
  --> ⊢ … = f p * (P.k i * pd i (pd i g) p) + g p * (P.k i * pd i (pd i f) p) + 2 * (P.k i * (pd i f p * pd i g p))
  rw [pd_congr (fun q hq => pd_mul hf hg hq) hp, pd_add (hf.mul (hg.pd i)) (hg.mul (hf.pd i)) hp,
    pd_mul hf (hg.pd i) hp, pd_mul hg (hf.pd i) hp]; /-> ⊢ P.k i * (f p * pd i (pd i g) p + pd i g p * pd i f p + (g p * pd i (pd i f) p + pd i f p * pd i g p)) = … -/ ring
lemma Lap_smul (c : ℝ) (hf : Sm f) (hp : p ∈ Om) : Lap P (fun p => c * f p) p = c * Lap P f p := by
  simp [Lap_mul (Sm.const c) hf hp, Gam]
lemma Op_add (hf : Sm f) (hg : Sm g) (hp : p ∈ Om) :
    Op P (fun p => f p + g p) p = Op P f p + Op P g p := by simp only [Op, Lap_add hf hg hp]; /-> ⊢ Pot P p * (f p + g p) - (Lap P f p + Lap P g p) = Pot P p * f p - Lap P f p + (Pot P p * g p - Lap P g p) -/ ring
lemma Op_smul (c : ℝ) (hf : Sm f) (hp : p ∈ Om) : Op P (fun p => c * f p) p = c * Op P f p := by
  simp only [Op, Lap_smul c hf hp]; /-> ⊢ Pot P p * (c * f p) - c * Lap P f p = c * (Pot P p * f p - Lap P f p) -/ ring
lemma Op_sum {ι} (s : Finset ι) {f : ι → X → ℝ} (hf : ∀ i, Sm (f i)) (hp : p ∈ Om) :
    Op P (fun p => ∑ i ∈ s, f i p) p = ∑ i ∈ s, Op P (f i) p := by
  classical
  induction s using Finset.induction with
  --> ⊢ Op P (fun p => ∑ i ∈ ∅, f i p) p = ∑ i ∈ ∅, Op P (f i) p
  | empty => simp [Op]
  --> a : ι;  ha : a ∉ s;  ih : Op P (fun p => ∑ i ∈ s, f i p) p = ∑ i ∈ s, Op P (f i) p
  --> ⊢ Op P (fun p => ∑ i ∈ insert a s, f i p) p = ∑ i ∈ insert a s, Op P (f i) p
  | insert a s ha ih => simp only [Finset.sum_insert ha]; /-> ⊢ Op P (fun p => f a p + ∑ i ∈ s, f i p) p = Op P (f a) p + ∑ i ∈ s, Op P (f i) p -/ rw [Op_add (hf a) (Sm.sum s hf) hp, ih]

/-- A smooth function of one variable, with its first two derivatives. -/
def D2 (U : Set ℝ) (a a' a'' : ℝ → ℝ) : Prop :=
  ∀ x ∈ U, ContDiffAt ℝ ∞ a x ∧ HasDerivAt a (a' x) x ∧ HasDerivAt a' (a'' x) x

lemma Lap_comp {U a a' a''} (ha : D2 U a a' a'') (hf : Sm f) (hU : ∀ p ∈ Om, f p ∈ U) (hp : p ∈ Om) :
    Lap P (fun p => a (f p)) p = a' (f p) * Lap P f p + a'' (f p) * Gam P f f p := by
  simp only [Lap, Gam, Finset.mul_sum, ← Finset.sum_add_distrib]
  --> ⊢ ∑ i, P.k i * pd i (pd i fun p => a (f p)) p = ∑ x, (a' (f p) * (P.k x * pd x (pd x f) p) + a'' (f p) * (P.k x * (pd x f p * pd x f p)))
  refine Finset.sum_congr rfl fun i _ => ?_
  --> i : Ix;  x✝ : i ∈ Finset.univ
  --> ⊢ … = a' (f p) * (P.k i * pd i (pd i f) p) + a'' (f p) * (P.k i * (pd i f p * pd i f p))
  rw [pd_congr (fun q hq => pd_comp hf hq (ha _ (hU q hq)).2.1) hp]
  --> ⊢ P.k i * pd i (fun q => a' (f q) * pd i f q) p = …
  have : HasFDerivAt (fun p => a' (f p) * pd i f p) _ p :=
    ((ha _ (hU p hp)).2.2.comp_hasFDerivAt p (hf.d hp).hasFDerivAt).mul ((hf.pd i).d hp).hasFDerivAt
  --> this : HasFDerivAt (fun p => a' (f p) * pd i f p) ((a' ∘ f) p • fderiv ℝ (pd i f) p + pd i f p • a'' (f p) • fderiv ℝ f p) p
  rw [pd, this.fderiv]; simp [pd]; /-> ⊢ P.k i * (a' (f p) * (fderiv ℝ (pd i f) p) (dir i) + (fderiv ℝ f p) (dir i) * (a'' (f p) * (fderiv ℝ f p) (dir i))) = a' (f p) * (P.k i * (fderiv ℝ (pd i f) p) (dir i)) + a'' (f p) * (P.k i * ((fderiv ℝ f p) (dir i) * (fderiv ℝ f p) (dir i))) -/ ring

lemma pd_norm (L : X →L[ℝ] Space) (hL : ∀ p ∈ Om, 0 < ‖L p‖) (σ : Fin 3 → ℝ)
    (hσ : ∀ i, L (dir i) = σ i.1 • ek i.2) (i : Ix) (hp : p ∈ Om) :
    pd i (fun p => ‖L p‖) p = σ i.1 * (L p i.2 / ‖L p‖) ∧
    pd i (pd i fun p => ‖L p‖) p = σ i.1 ^ 2 / ‖L p‖ * (1 - (L p i.2 / ‖L p‖) ^ 2) := by
  have s : Sm fun p => ‖L p‖ := fun p h => L.contDiff.contDiffAt.norm ℝ (norm_pos_iff.1 (hL p h))
  have h1 : ∀ p ∈ Om, ‖L p‖ * pd i (fun p => ‖L p‖) p = (σ i.1 • (EuclideanSpace.proj i.2).comp L) p := by
    intro p hp
    --> hp✝ : p✝ ∈ Om
    have := pd_mul (i := i) s s hp
    --> this : pd i (fun p => ‖L p‖ * ‖L p‖) p = ‖L p‖ * pd i (fun p => ‖L p‖) p + ‖L p‖ * pd i (fun p => ‖L p‖) p
    simp only [← sq] at this
    --> this : pd i (fun p => ‖L p‖ ^ 2) p = ‖L p‖ * pd i (fun p => ‖L p‖) p + ‖L p‖ * pd i (fun p => ‖L p‖) p
    rw [pd, (L.hasFDerivAt.norm_sq).fderiv] at this
    --> this : (2 • (innerSL ℝ) (L p) ∘SL L) (dir i) = ‖L p‖ * pd i (fun p => ‖L p‖) p + ‖L p‖ * pd i (fun p => ‖L p‖) p
    simp [hσ, ek, EuclideanSpace.inner_single_right] at this ⊢
    --> this : 2 * (σ i.1 * (L p).ofLp i.2) = ‖L p‖ * pd i (fun p => ‖L p‖) p + ‖L p‖ * pd i (fun p => ‖L p‖) p
    --> ⊢ ‖L p‖ * pd i (fun p => ‖L p‖) p = σ i.1 * (L p).ofLp i.2
    linarith
  have h2 := pd_congr (i := i) h1 hp
  --> h2 : pd i (fun q => ‖L q‖ * pd i (fun p => ‖L p‖) q) p = pd i (⇑(σ i.1 • EuclideanSpace.proj i.2 ∘SL L)) p
  rw [pd_mul s (s.pd i) hp] at h2
  --> h2 : ‖L p‖ * pd i (pd i fun p => ‖L p‖) p + pd i (fun p => ‖L p‖) p * pd i (fun p => ‖L p‖) p = …
  conv_rhs at h2 => rw [pd, ContinuousLinearMap.fderiv]
  --> h2 : ‖L p‖ * pd i (pd i fun p => ‖L p‖) p + pd i (fun p => ‖L p‖) p * pd i (fun p => ‖L p‖) p = (σ i.1 • EuclideanSpace.proj i.2 ∘SL L) (dir i)
  have h0 := hL p hp
  --> h0 : 0 < ‖L p‖
  have h3 : pd i (fun p => ‖L p‖) p = σ i.1 * (L p i.2 / ‖L p‖) := by
    have := h1 p hp
    --> this : ‖L p‖ * pd i (fun p => ‖L p‖) p = (σ i.1 • EuclideanSpace.proj i.2 ∘SL L) p
    simp at this; field_simp; /-> this : ‖L p‖ * pd i (fun p => ‖L p‖) p = σ i.1 * (L p).ofLp i.2  ⊢ pd i (fun p => ‖L p‖) p * ‖L p‖ = σ i.1 * (L p).ofLp i.2 -/ linarith
  refine ⟨h3, ?_⟩
  --> ⊢ pd i (pd i fun p => ‖L p‖) p = σ i.1 ^ 2 / ‖L p‖ * (1 - ((L p).ofLp i.2 / ‖L p‖) ^ 2)
  simp [hσ, ek, h3] at h2
  --> h2 : … + σ i.1 * ((L p).ofLp i.2 / ‖L p‖) * (σ i.1 * ((L p).ofLp i.2 / ‖L p‖)) = σ i.1 * σ i.1
  field_simp at h2 ⊢; /-> h2 : ‖L p‖ ^ 3 * pd i (pd i fun p => ‖L p‖) p + σ i.1 ^ 2 * (L p).ofLp i.2 ^ 2 = ‖L p‖ ^ 2 * σ i.1 ^ 2  ⊢ ‖L p‖ ^ 3 * pd i (pd i fun p => ‖L p‖) p = σ i.1 ^ 2 * (‖L p‖ ^ 2 - (L p).ofLp i.2 ^ 2) -/ linarith

/-- The kinetic form on gradients, given by their components along the three distances. -/
def met (P : Par) (a b c : ℝ) (u v : ℝ × ℝ × ℝ) : ℝ :=
  u.1 * v.1 + (P.k1 + P.k3) * (u.2.1 * v.2.1) + (1 - P.k1 + P.k3) * (u.2.2 * v.2.2) +
  P.k1 * ((a ^ 2 + b ^ 2 - c ^ 2) / (2 * a * b)) * (u.1 * v.2.1 + u.2.1 * v.1) +
  (1 - P.k1) * ((a ^ 2 + c ^ 2 - b ^ 2) / (2 * a * c)) * (u.1 * v.2.2 + u.2.2 * v.1) +
  P.k3 * ((b ^ 2 + c ^ 2 - a ^ 2) / (2 * b * c)) * (u.2.1 * v.2.2 + u.2.2 * v.2.1)

/-- A smooth function with its gradient along the three distances, and its Laplacian. -/
structure Jet (P : Par) (f : X → ℝ) (u : X → ℝ × ℝ × ℝ) (l : X → ℝ) : Prop where
  sm : Sm f
  grad : ∀ p ∈ Om, ∀ i, pd i f p = (u p).1 * pd i r12 p + (u p).2.1 * pd i r13 p + (u p).2.2 * pd i r23 p
  lap : ∀ p ∈ Om, Lap P f p = l p

lemma nsq (v : Space) : ‖v‖ ^ 2 = v 0 ^ 2 + v 1 ^ 2 + v 2 ^ 2 := by
  simp [EuclideanSpace.norm_sq_eq, Fin.sum_univ_three]

lemma geometry (P : Par) (hp : p ∈ Om) :
    Lap P r12 p = 2 / r12 p ∧ Lap P r13 p = 2 * (P.k1 + P.k3) / r13 p ∧
    Lap P r23 p = 2 * (1 - P.k1 + P.k3) / r23 p ∧ ∀ u v : ℝ × ℝ × ℝ,
    ∑ i, P.k i * ((u.1 * pd i r12 p + u.2.1 * pd i r13 p + u.2.2 * pd i r23 p) *
      (v.1 * pd i r12 p + v.2.1 * pd i r13 p + v.2.2 * pd i r23 p)) = met P (r12 p) (r13 p) (r23 p) u v := by
  obtain ⟨a, ha⟩ : ∃ a : Fin 3 → ℝ, ∀ k, a k = p.1 k / r12 p := ⟨_, fun _ => rfl⟩
  obtain ⟨b, hb⟩ : ∃ a : Fin 3 → ℝ, ∀ k, a k = (p.1 k - p.2 k) / r13 p := ⟨_, fun _ => rfl⟩
  obtain ⟨c, hc⟩ : ∃ a : Fin 3 → ℝ, ∀ k, a k = p.2 k / r23 p := ⟨_, fun _ => rfl⟩
  have A (i : Ix) : pd i r12 p = ![1, -1, 0] i.1 * a i.2 ∧
      pd i (pd i r12) p = ![1, -1, 0] i.1 ^ 2 / r12 p * (1 - a i.2 ^ 2) := by
    rw [ha]; /-> ⊢ pd i r12 p = ![1, -1, 0] i.1 * (p.1.ofLp i.2 / r12 p) ∧ pd i (pd i r12) p = ![1, -1, 0] i.1 ^ 2 / r12 p * (1 - (p.1.ofLp i.2 / r12 p) ^ 2) -/ exact pd_norm L12 (fun _ h => h.1) ![1, -1, 0] (fun _ => rfl) i hp
  have B (i : Ix) : pd i r13 p = ![1, 0, -1] i.1 * b i.2 ∧
      pd i (pd i r13) p = ![1, 0, -1] i.1 ^ 2 / r13 p * (1 - b i.2 ^ 2) := by
    rw [hb]; exact pd_norm L13 (fun _ h => h.2.1) ![1, 0, -1]
      (by rintro ⟨i, j⟩; fin_cases i <;> simp [L13, L12, L23, dir]) i hp
  have C (i : Ix) : pd i r23 p = ![0, -1, 1] i.1 * c i.2 ∧
      pd i (pd i r23) p = ![0, -1, 1] i.1 ^ 2 / r23 p * (1 - c i.2 ^ 2) := by
    rw [hc]; /-> ⊢ pd i r23 p = ![0, -1, 1] i.1 * (p.2.ofLp i.2 / r23 p) ∧ pd i (pd i r23) p = ![0, -1, 1] i.1 ^ 2 / r23 p * (1 - (p.2.ofLp i.2 / r23 p) ^ 2) -/ exact pd_norm L23 (fun _ h => h.2.2) ![0, -1, 1] (fun _ => rfl) i hp
  obtain ⟨h1, h2, h3⟩ := hp
  --> h1 : 0 < r12 p;  h2 : 0 < r13 p;  h3 : 0 < r23 p
  have n1 : r12 p ^ 2 = _ := nsq _
  --> n1 : r12 p ^ 2 = p.1.ofLp 0 ^ 2 + p.1.ofLp 1 ^ 2 + p.1.ofLp 2 ^ 2
  have n2 : r13 p ^ 2 = _ := nsq _
  --> n2 : r13 p ^ 2 = (p.1 - p.2).ofLp 0 ^ 2 + (p.1 - p.2).ofLp 1 ^ 2 + (p.1 - p.2).ofLp 2 ^ 2
  have n3 : r23 p ^ 2 = _ := nsq _
  --> n3 : r23 p ^ 2 = p.2.ofLp 0 ^ 2 + p.2.ofLp 1 ^ 2 + p.2.ofLp 2 ^ 2
  simp only [PiLp.sub_apply] at n2
  --> n2 : r13 p ^ 2 = (p.1.ofLp 0 - p.2.ofLp 0) ^ 2 + (p.1.ofLp 1 - p.2.ofLp 1) ^ 2 + (p.1.ofLp 2 - p.2.ofLp 2) ^ 2
  have aa : a 0 ^ 2 + a 1 ^ 2 + a 2 ^ 2 = 1 := by simp only [ha]; field_simp; /-> ⊢ p.1.ofLp 0 ^ 2 + p.1.ofLp 1 ^ 2 + p.1.ofLp 2 ^ 2 = r12 p ^ 2 -/ linarith
  have bb : b 0 ^ 2 + b 1 ^ 2 + b 2 ^ 2 = 1 := by simp only [hb]; field_simp; /-> ⊢ (p.1.ofLp 0 - p.2.ofLp 0) ^ 2 + (p.1.ofLp 1 - p.2.ofLp 1) ^ 2 + (p.1.ofLp 2 - p.2.ofLp 2) ^ 2 = r13 p ^ 2 -/ linarith
  have cc : c 0 ^ 2 + c 1 ^ 2 + c 2 ^ 2 = 1 := by simp only [hc]; field_simp; /-> ⊢ p.2.ofLp 0 ^ 2 + p.2.ofLp 1 ^ 2 + p.2.ofLp 2 ^ 2 = r23 p ^ 2 -/ linarith
  have ab : (r12 p ^ 2 + r13 p ^ 2 - r23 p ^ 2) / (2 * r12 p * r13 p) = a 0 * b 0 + a 1 * b 1 + a 2 * b 2 := by
    simp only [ha, hb]; field_simp; /-> ⊢ r12 p ^ 2 + r13 p ^ 2 - r23 p ^ 2 = 2 * (p.1.ofLp 0 * (p.1.ofLp 0 - p.2.ofLp 0) + p.1.ofLp 1 * (p.1.ofLp 1 - p.2.ofLp 1) + p.1.ofLp 2 * (p.1.ofLp 2 - p.2.ofLp 2)) -/ linarith
  have ac : (r12 p ^ 2 + r23 p ^ 2 - r13 p ^ 2) / (2 * r12 p * r23 p) = a 0 * c 0 + a 1 * c 1 + a 2 * c 2 := by
    simp only [ha, hc]; field_simp; /-> ⊢ r12 p ^ 2 + r23 p ^ 2 - r13 p ^ 2 = 2 * (p.1.ofLp 0 * p.2.ofLp 0 + p.1.ofLp 1 * p.2.ofLp 1 + p.1.ofLp 2 * p.2.ofLp 2) -/ linarith
  have bc : (r13 p ^ 2 + r23 p ^ 2 - r12 p ^ 2) / (2 * r13 p * r23 p) = -(b 0 * c 0 + b 1 * c 1 + b 2 * c 2) := by
    simp only [hb, hc]; field_simp; /-> ⊢ r13 p ^ 2 + r23 p ^ 2 - r12 p ^ 2 = -(2 * (p.2.ofLp 0 * (p.1.ofLp 0 - p.2.ofLp 0) + p.2.ofLp 1 * (p.1.ofLp 1 - p.2.ofLp 1) + p.2.ofLp 2 * (p.1.ofLp 2 - p.2.ofLp 2))) -/ linarith
  simp only [Lap, met, ab, ac, bc, A, B, C, Par.k, Fintype.sum_prod_type, Fin.sum_univ_three, Matrix.cons_val]
  refine ⟨?_, ?_, ?_, fun u v => ?_⟩
  --> ⊢ P.k1 * (1 ^ 2 / r12 p * (1 - a 0 ^ 2)) + P.k1 * (1 ^ 2 / r12 p * (1 - a 1 ^ 2)) + P.k1 * (1 ^ 2 / r12 p * (1 - a 2 ^ 2)) + ((1 - P.k1) * ((-1) ^ 2 / r12 p * (1 - a 0 ^ 2)) + (1 - P.k1) * ((-1) ^ 2 / r12 p * (1 - a 1 ^ 2)) + (1 - P.k1) * ((-1) ^ 2 / r12 p * (1 - a 2 ^ 2))) + (P.k3 * (0 ^ 2 / r12 p * (1 - a 0 ^ 2)) + P.k3 * (0 ^ 2 / r12 p * (1 - a 1 ^ 2)) + P.k3 * (0 ^ 2 / r12 p * (1 - a 2 ^ 2))) = 2 / r12 p
  · linear_combination (-1 / r12 p) * aa
  · linear_combination (-(P.k1 + P.k3) / r13 p) * bb
  · linear_combination (-(1 - P.k1 + P.k3) / r23 p) * cc
  --> u v : ℝ × ℝ × ℝ  ⊢ (long)
  · linear_combination u.1 * v.1 * aa + (P.k1 + P.k3) * (u.2.1 * v.2.1) * bb + (1 - P.k1 + P.k3) * (u.2.2 * v.2.2) * cc

variable {u v : X → ℝ × ℝ × ℝ} {l m : X → ℝ}

lemma Jet.gam (hf : Jet P f u l) (hg : Jet P g v m) (hp : p ∈ Om) :
    Gam P f g p = met P (r12 p) (r13 p) (r23 p) (u p) (v p) := by
  simp only [Gam, hf.grad p hp, hg.grad p hp, (geometry P hp).2.2.2]
lemma jet12 (P : Par) : Jet P r12 (fun _ => (1, 0, 0)) fun p => 2 / r12 p :=
  ⟨sm12, by simp, fun _ h => (geometry P h).1⟩
lemma jet13 (P : Par) : Jet P r13 (fun _ => (0, 1, 0)) fun p => 2 * (P.k1 + P.k3) / r13 p :=
  ⟨sm13, by simp, fun _ h => (geometry P h).2.1⟩
lemma jet23 (P : Par) : Jet P r23 (fun _ => (0, 0, 1)) fun p => 2 * (1 - P.k1 + P.k3) / r23 p :=
  ⟨sm23, by simp, fun _ h => (geometry P h).2.2.1⟩
lemma Jet.const (P : Par) (c : ℝ) : Jet P (fun _ => c) (fun _ => (0, 0, 0)) fun _ => 0 :=
  ⟨Sm.const c, by simp, by simp⟩
lemma Jet.add (hf : Jet P f u l) (hg : Jet P g v m) :
    Jet P (fun p => f p + g p) (fun p => u p + v p) fun p => l p + m p :=
  ⟨hf.sm.add hg.sm, fun p hp i => by rw [pd_add hf.sm hg.sm hp, hf.grad p hp, hg.grad p hp]; simp; /-> ⊢ (u p).1 * pd i r12 p + (u p).2.1 * pd i r13 p + (u p).2.2 * pd i r23 p + ((v p).1 * pd i r12 p + (v p).2.1 * pd i r13 p + (v p).2.2 * pd i r23 p) = ((u p).1 + (v p).1) * pd i r12 p + ((u p).2.1 + (v p).2.1) * pd i r13 p + ((u p).2.2 + (v p).2.2) * pd i r23 p -/ ring,
    fun p hp => by rw [Lap_add hf.sm hg.sm hp, hf.lap p hp, hg.lap p hp]⟩
lemma Jet.mul (hf : Jet P f u l) (hg : Jet P g v m) :
    Jet P (fun p => f p * g p) (fun p => f p • v p + g p • u p)
      fun p => f p * m p + g p * l p + 2 * met P (r12 p) (r13 p) (r23 p) (u p) (v p) :=
  ⟨hf.sm.mul hg.sm, fun p hp i => by rw [pd_mul hf.sm hg.sm hp, hf.grad p hp, hg.grad p hp]; simp; /-> ⊢ f p * ((v p).1 * pd i r12 p + (v p).2.1 * pd i r13 p + (v p).2.2 * pd i r23 p) + g p * ((u p).1 * pd i r12 p + (u p).2.1 * pd i r13 p + (u p).2.2 * pd i r23 p) = (f p * (v p).1 + g p * (u p).1) * pd i r12 p + (f p * (v p).2.1 + g p * (u p).2.1) * pd i r13 p + (f p * (v p).2.2 + g p * (u p).2.2) * pd i r23 p -/ ring,
    fun p hp => by rw [Lap_mul hf.sm hg.sm hp, hf.lap p hp, hg.lap p hp, hf.gam hg hp]⟩
lemma Jet.comp {U a a' a''} (hf : Jet P f u l) (ha : D2 U a a' a'') (hU : ∀ p ∈ Om, f p ∈ U) :
    Jet P (fun p => a (f p)) (fun p => a' (f p) • u p)
      fun p => a' (f p) * l p + a'' (f p) * met P (r12 p) (r13 p) (r23 p) (u p) (u p) :=
  ⟨fun p hp => (ha _ (hU p hp)).1.comp p (hf.sm p hp),
    fun p hp i => by rw [pd_comp hf.sm hp (ha _ (hU p hp)).2.1, hf.grad p hp]; simp; /-> ⊢ a' (f p) * ((u p).1 * pd i r12 p + (u p).2.1 * pd i r13 p + (u p).2.2 * pd i r23 p) = a' (f p) * (u p).1 * pd i r12 p + a' (f p) * (u p).2.1 * pd i r13 p + a' (f p) * (u p).2.2 * pd i r23 p -/ ring,
    fun p hp => by rw [Lap_comp ha hf.sm hU hp, hf.lap p hp, hf.gam hf hp]⟩
lemma Jet.congr (hf : Jet P f u l) (h : ∀ p ∈ Om, g p = f p ∧ v p = u p ∧ m p = l p) : Jet P g v m :=
  ⟨hf.sm.congr fun p hp => (h p hp).1,
    fun p hp i => by rw [pd_congr (fun p hp => (h p hp).1) hp, hf.grad p hp, (h p hp).2.1],
    fun p hp => by rw [Lap_congr (fun p hp => (h p hp).1) hp, hf.lap p hp, (h p hp).2.2]⟩
lemma Jet.smul (hf : Jet P f u l) (c : ℝ) : Jet P (fun p => c * f p) (fun p => c • u p) fun p => c * l p :=
  ((Jet.const P c).mul hf).congr (by simp [met])
lemma Jet.sum {ι} (s : Finset ι) {f l : ι → X → ℝ} {u : ι → X → ℝ × ℝ × ℝ} (h : ∀ i, Jet P (f i) (u i) (l i)) :
    Jet P (fun p => ∑ i ∈ s, f i p) (fun p => ∑ i ∈ s, u i p) fun p => ∑ i ∈ s, l i p := by
  classical
  induction s using Finset.induction with
  --> ⊢ Jet P (fun p => ∑ i ∈ ∅, f i p) (fun p => ∑ i ∈ ∅, u i p) fun p => ∑ i ∈ ∅, l i p
  | empty => exact Jet.const P 0
  --> a : ι;  ha : a ∉ s
  --> ih : Jet P (fun p => ∑ i ∈ s, f i p) (fun p => ∑ i ∈ s, u i p) fun p => ∑ i ∈ s, l i p
  --> ⊢ Jet P (fun p => ∑ i ∈ insert a s, f i p) (fun p => ∑ i ∈ insert a s, u i p) fun p => ∑ i ∈ insert a s, l i p
  | insert a s ha ih => simpa only [Finset.sum_insert ha] using (h a).add ih

end TB
end

/-! ## Integration by parts, and cutoffs -/
noncomputable section
namespace TB
open Filter Topology Set
open scoped ContDiff
variable {P : Par} {f g u v χ : X → ℝ} {p : X} {i : Ix}

/-- A test function that vanishes near the collisions. -/
structure TO (f : X → ℝ) : Prop where
  sm : Sm f
  cs : HasCompactSupport f
  sub : tsupport f ⊆ Om

lemma Test.sm (h : Test f) : Sm f := fun _ _ => h.1.contDiffAt
lemma TO.test (h : TO f) : Test f := by
  refine ⟨contDiff_iff_contDiffAt.2 fun p => ?_, h.cs⟩
  --> p : X  ⊢ ContDiffAt ℝ ∞ f p
  by_cases hp : p ∈ tsupport f
  --> hp : p ∈ tsupport f
  · exact h.sm p (h.sub hp)
  --> hp : p ∉ tsupport f
  · exact contDiffAt_const.congr_of_eventuallyEq (notMem_tsupport_iff_eventuallyEq.1 hp)
lemma Test.int (h : Test f) : Integrable f := h.1.continuous.integrable_of_hasCompactSupport h.2
lemma TO.int (h : TO f) : Integrable f := h.test.int
lemma pd_zero (hp : p ∉ tsupport f) : pd i f p = 0 := by simp [pd, fderiv_of_notMem_tsupport ℝ hp]
lemma TO.of (h : TO f) (hg : Sm g) (h0 : ∀ p, f p = 0 → (∀ i, pd i f p = 0) → g p = 0) : TO g := by
  have : tsupport g ⊆ tsupport f := closure_minimal (fun p hp => by
    --> p : X;  hp : p ∈ Function.support g  ⊢ p ∈ tsupport f
    by_contra hn; exact hp (h0 p (image_eq_zero_of_notMem_tsupport hn) fun _ => pd_zero hn)) (isClosed_tsupport _)
  exact ⟨hg, h.cs.of_isClosed_subset (isClosed_tsupport _) this, this.trans h.sub⟩
lemma TO.mul (h : TO f) (hg : Sm g) : TO fun p => f p * g p := h.of (h.sm.mul hg) (by simp_all)
lemma TO.smul (h : TO f) (c : ℝ) : TO fun p => c * f p := h.of ((Sm.const c).mul h.sm) (by simp_all)
lemma TO.gam (h : TO f) (hg : Sm g) : TO (Gam P f g) := h.of (h.sm.gam hg) (by simp_all [Gam])
lemma TO.add (h : TO f) (hg : TO g) : TO fun p => f p + g p :=
  ⟨h.sm.add hg.sm, h.cs.add hg.cs, (tsupport_add _ _).trans (union_subset h.sub hg.sub)⟩
lemma Test.pd (h : Test f) (i : Ix) : Test (pd i f) :=
  ⟨contDiff_iff_contDiffAt.2 fun _ => pd_smooth h.1.contDiffAt i, h.2.fderiv_apply ℝ _⟩
lemma Test.mul (h : Test f) (hg : Test g) : Test fun p => f p * g p := ⟨h.1.mul hg.1, h.2.mul_right⟩
lemma int_congr (h : ∀ p ∈ Om, f p = g p) : ∫ p, f p = ∫ p, g p := integral_congr_ae (ae_Om.mono h)
lemma Sm.meas (h : Sm f) : AEStronglyMeasurable f := by
  have := ContinuousOn.aestronglyMeasurable (μ := volume)
    (fun p hp => (h p hp).continuousAt.continuousWithinAt) isOpen_Om.measurableSet
  --> this : AEStronglyMeasurable f (volume.restrict Om)
  rwa [Measure.restrict_eq_self_of_ae_mem ae_Om] at this

lemma int_pd (h : Test f) (i : Ix) : ∫ p, pd i f p = 0 := by
  have := integral_mul_fderiv_eq_neg_fderiv_mul_of_integrable (μ := volume) (f := fun _ => (1 : ℝ)) (g := f) (v := dir i)
    (by simp) (by simp only [one_mul]; exact (h.pd i).int) (by simpa using h.int) (by simp)
    (fun x _ => h.1.differentiable (by simp) x)
  --> this : ∫ (x : X), 1 * (fderiv ℝ f x) (dir i) = -∫ (x : X), (fderiv ℝ (fun x => 1) x) (dir i) * f x
  simpa [pd] using this

lemma green (P : Par) (hu : Sm u) (hf : Sm f) (h : ∀ i, Test fun p => u p * pd i f p) :
    Integrable (fun p => Gam P u f p + u p * Lap P f p) ∧ ∫ p, (Gam P u f p + u p * Lap P f p) = 0 := by
  have e : ∀ p ∈ Om, ∑ i, P.k i * pd i (fun p => u p * pd i f p) p = Gam P u f p + u p * Lap P f p := by
    intro p hp
    --> p : X;  hp : p ∈ Om
    simp only [Lap, Gam, Finset.mul_sum, ← Finset.sum_add_distrib]
    --> ⊢ … = ∑ x, (P.k x * (pd x u p * pd x f p) + u p * (P.k x * pd x (pd x f) p))
    exact Finset.sum_congr rfl fun i _ => by rw [pd_mul hu (hf.pd i) hp]; /-> i : Ix;  x✝ : i ∈ Finset.univ  ⊢ P.k i * (u p * pd i (pd i f) p + pd i f p * pd i u p) = P.k i * (pd i u p * pd i f p) + u p * (P.k i * pd i (pd i f) p) -/ ring
  have I (i) (_ : i ∈ Finset.univ) := ((h i).pd i).int.const_mul (P.k i)
  --> I : ∀ i ∈ Finset.univ, Integrable (fun x => P.k i * pd i (fun p => u p * pd i f p) x) volume
  refine ⟨(integrable_finsetSum _ I).congr (ae_Om.mono e), ?_⟩
  --> ⊢ ∫ (p : X), Gam P u f p + u p * Lap P f p = 0
  rw [← int_congr e, integral_finsetSum _ I]
  --> ⊢ ∑ i, ∫ (a : X), P.k i * pd i (fun p => u p * pd i f p) a = 0
  simp [integral_const_mul, int_pd (h _)]

/-- Two integrands that differ by a divergence. -/
lemma by_parts (P : Par) {a b : X → ℝ} (hu : TO u) (hf : Sm f) (hb : Integrable b)
    (h : ∀ p ∈ Om, a p = b p + (Gam P u f p + u p * Lap P f p)) : ∫ p, a p = ∫ p, b p := by
  have := green P hu.sm hf fun i => (hu.mul (hf.pd i)).test
  --> this : Integrable (fun p => Gam P u f p + u p * Lap P f p) volume ∧ ∫ (p : X), Gam P u f p + u p * Lap P f p = 0
  rw [int_congr h, integral_add hb this.1, this.2, add_zero]

lemma Gam_mul (hf : Sm f) (hg : Sm g) (hp : p ∈ Om) :
    Gam P (fun p => f p * g p) u p = f p * Gam P g u p + g p * Gam P f u p := by
  simp only [Gam, Finset.mul_sum, ← Finset.sum_add_distrib]
  --> ⊢ ∑ i, P.k i * (pd i (fun p => f p * g p) p * pd i u p) = ∑ x, (f p * (P.k x * (pd x g p * pd x u p)) + g p * (P.k x * (pd x f p * pd x u p)))
  exact Finset.sum_congr rfl fun i _ => by rw [pd_mul hf hg hp]; /-> i : Ix;  x✝ : i ∈ Finset.univ  ⊢ P.k i * ((f p * pd i g p + g p * pd i f p) * pd i u p) = f p * (P.k i * (pd i g p * pd i u p)) + g p * (P.k i * (pd i f p * pd i u p)) -/ ring
lemma Gam_mul' (hf : Sm f) (hg : Sm g) (hp : p ∈ Om) :
    Gam P u (fun p => f p * g p) p = f p * Gam P u g p + g p * Gam P u f p := by
  simp only [Gam_comm (f := u), Gam_mul hf hg hp]
lemma Gam_lin {a b : ℝ} (h : ∀ i, pd i u p = a * pd i f p + b * pd i g p) :
    Gam P u u p = a ^ 2 * Gam P f f p + 2 * a * b * Gam P f g p + b ^ 2 * Gam P g g p := by
  simp only [Gam, Finset.mul_sum, ← Finset.sum_add_distrib]
  --> ⊢ ∑ i, P.k i * (pd i u p * pd i u p) = ∑ x, (a ^ 2 * (P.k x * (pd x f p * pd x f p)) + 2 * a * b * (P.k x * (pd x f p * pd x g p)) + b ^ 2 * (P.k x * (pd x g p * pd x g p)))
  exact Finset.sum_congr rfl fun i _ => by rw [h]; /-> i : Ix;  x✝ : i ∈ Finset.univ  ⊢ P.k i * ((a * pd i f p + b * pd i g p) * (a * pd i f p + b * pd i g p)) = a ^ 2 * (P.k i * (pd i f p * pd i f p)) + 2 * a * b * (P.k i * (pd i f p * pd i g p)) + b ^ 2 * (P.k i * (pd i g p * pd i g p)) -/ ring
lemma Gam_le (hP : P.Ok) {a b : ℝ} (h : ∀ i, pd i u p = a * pd i f p + b * pd i g p) :
    Gam P u u p ≤ 2 * a ^ 2 * Gam P f f p + 2 * b ^ 2 * Gam P g g p := by
  simp only [Gam, Finset.mul_sum, ← Finset.sum_add_distrib]
  --> ⊢ ∑ i, P.k i * (pd i u p * pd i u p) ≤ ∑ x, (2 * a ^ 2 * (P.k x * (pd x f p * pd x f p)) + 2 * b ^ 2 * (P.k x * (pd x g p * pd x g p)))
  refine Finset.sum_le_sum fun i _ => ?_
  --> i : Ix;  x✝ : i ∈ Finset.univ
  --> ⊢ P.k i * (pd i u p * pd i u p) ≤ 2 * a ^ 2 * (P.k i * (pd i f p * pd i f p)) + 2 * b ^ 2 * (P.k i * (pd i g p * pd i g p))
  rw [h]; /-> ⊢ P.k i * ((a * pd i f p + b * pd i g p) * (a * pd i f p + b * pd i g p)) ≤ … -/ nlinarith [mul_nonneg (hP.k i).le (sq_nonneg (a * pd i f p - b * pd i g p))]

/-- The ground-state representation. -/
lemma Qf_mul (hχ : TO χ) (hf : Sm f) : Qf P (fun p => χ p * f p) =
    (∫ p, χ p * χ p * (f p * Op P f p)) + ∫ p, Gam P χ χ p * (f p * f p) := by
  have a := ((hχ.mul hχ.sm).mul (hf.mul (hf.op (P := P)))).int
  --> a : Integrable (fun p => χ p * χ p * (f p * Op P f p)) volume
  have b := ((hχ.gam (P := P) hχ.sm).mul (hf.mul hf)).int
  --> b : Integrable (fun p => Gam P χ χ p * (f p * f p)) volume
  rw [← integral_add a b]
  --> ⊢ (Qf P fun p => χ p * f p) = ∫ (a : X), χ a * χ a * (f a * Op P f a) + Gam P χ χ a * (f a * f a)
  refine by_parts P ((hχ.mul hχ.sm).mul hf) hf (a.add b) fun p hp => ?_
  --> p : X;  hp : p ∈ Om
  --> ⊢ Gam P (fun p => χ p * f p) (fun p => χ p * f p) p + Pot P p * (fun p => χ p * f p) p ^ 2 = χ p * χ p * (f p * Op P f p) + Gam P χ χ p * (f p * f p) + (Gam P (fun p => χ p * χ p * f p) f p + χ p * χ p * f p * Lap P f p)
  simp only [Gam_mul (hχ.sm.mul hχ.sm) hf hp, Gam_mul hχ.sm hf hp, Gam_mul hχ.sm hχ.sm hp, Gam_mul' hχ.sm hf hp,
    Op, Gam_comm (f := f) (g := χ)]
  --> ⊢ χ p * (χ p * Gam P f f p + f p * Gam P χ f p) + f p * (χ p * Gam P χ f p + f p * Gam P χ χ p) + Pot P p * (χ p * f p) ^ 2 = χ p * χ p * (f p * (Pot P p * f p - Lap P f p)) + Gam P χ χ p * (f p * f p) + (χ p * χ p * Gam P f f p + f p * (χ p * Gam P χ f p + χ p * Gam P χ f p) + χ p * χ p * f p * Lap P f p)
  ring

lemma Qf_lin (hu : TO u) (hv : TO v) (a b : ℝ) : Qf P (fun p => a * u p + b * v p) =
    a ^ 2 * Qf P u + 2 * a * b * (∫ p, u p * Op P v p) + b ^ 2 * Qf P v := by
  have I {u} (hu : TO u) : TO fun p => Gam P u u p + Pot P p * u p ^ 2 := by
    simp only [sq, mul_comm (Pot P _)]; /-> ⊢ TO fun p => Gam P u u p + u p * u p * Pot P p -/ exact (hu.gam hu.sm).add ((hu.mul hu.sm).mul smPot)
  have A := (I hu).smul (a ^ 2)
  --> A : TO fun p => a ^ 2 * (Gam P u u p + Pot P p * u p ^ 2)
  have B := (hu.mul (hv.sm.op (P := P))).smul (2 * a * b)
  --> B : TO fun p => 2 * a * b * (u p * Op P v p)
  have C := (I hv).smul (b ^ 2)
  --> C : TO fun p => b ^ 2 * (Gam P v v p + Pot P p * v p ^ 2)
  simp only [Qf, ← integral_const_mul]
  --> ⊢ ∫ (p : X), Gam P (fun p => a * u p + b * v p) (fun p => a * u p + b * v p) p + Pot P p * (a * u p + b * v p) ^ 2 = ((∫ (a_1 : X), a ^ 2 * (Gam P u u a_1 + Pot P a_1 * u a_1 ^ 2)) + ∫ (a_1 : X), 2 * a * b * (u a_1 * Op P v a_1)) + ∫ (a : X), b ^ 2 * (Gam P v v a + Pot P a * v a ^ 2)
  rw [← integral_add A.int B.int, ← integral_add (A.add B).int C.int]
  --> ⊢ … = ∫ (a_1 : X), … + 2 * a * b * (u a_1 * Op P v a_1) + b ^ 2 * (Gam P v v a_1 + Pot P a_1 * v a_1 ^ 2)
  refine by_parts P (hu.smul (2 * a * b)) hv.sm ((A.add B).add C).int fun p hp => ?_
  --> p : X;  hp : p ∈ Om
  --> ⊢ … = a ^ 2 * (Gam P u u p + Pot P p * u p ^ 2) + 2 * a * b * (u p * Op P v p) + b ^ 2 * (Gam P v v p + Pot P p * v p ^ 2) + (Gam P (fun p => 2 * a * b * u p) v p + 2 * a * b * u p * Lap P v p)
  rw [Gam_lin (a := a) (b := b) (f := u) (g := v), Gam_mul (Sm.const _) hu.sm hp]
  --> ⊢ a ^ 2 * Gam P u u p + 2 * a * b * Gam P u v p + b ^ 2 * Gam P v v p + Pot P p * (a * u p + b * v p) ^ 2 = … + (2 * a * b * Gam P u v p + u p * Gam P (fun x => 2 * a * b) v p + 2 * a * b * u p * Lap P v p)
  · simp [Op, Gam]; ring
  --> ⊢ ∀ (i : Ix), pd i (fun p => a * u p + b * v p) p = a * pd i u p + b * pd i v p
  · intro i
    --> i : Ix
    rw [pd_add (hu.smul a).sm (hv.smul b).sm hp, pd_mul (Sm.const _) hu.sm hp, pd_mul (Sm.const _) hv.sm hp]; /-> ⊢ a * pd i u p + u p * pd i (fun x => a) p + (b * pd i v p + v p * pd i (fun x => b) p) = a * pd i u p + b * pd i v p -/ simp

def th (x : ℝ) : ℝ := Real.smoothTransition (2 - x)
lemma th_smooth : ContDiff ℝ ∞ th := Real.smoothTransition.contDiff.comp (by fun_prop)
lemma th_one {x} (h : x ≤ 1) : th x = 1 := Real.smoothTransition.one_of_one_le (by linarith)
lemma th_zero {x} (h : 2 ≤ x) : th x = 0 := Real.smoothTransition.zero_of_nonpos (by linarith)
lemma th_abs (x) : |th x| ≤ 1 := by
  rw [th, abs_of_nonneg (Real.smoothTransition.nonneg _)]; exact Real.smoothTransition.le_one _
lemma th_deriv : ∃ C, ∀ x, deriv th x ^ 2 ≤ C := by
  have : HasCompactSupport (deriv th) := HasCompactSupport.intro (isCompact_Icc (a := 1) (b := 2)) fun x hx => by
    --> x : ℝ;  hx : x ∉ Icc 1 2  ⊢ deriv th x = 0
    rcases lt_or_ge x 1 with h | h
    --> h : x < 1
    · rw [EventuallyEq.deriv_eq (f := fun _ => 1) ((eventually_le_nhds h).mono fun _ => th_one)]; /-> ⊢ deriv (fun x => 1) x = 0 -/ simp
    --> h : 1 ≤ x
    · have h : 2 < x := by simpa [h] using hx
      rw [EventuallyEq.deriv_eq (f := fun _ => 0) ((eventually_ge_nhds h).mono fun _ => th_zero)]; /-> ⊢ deriv (fun x => 0) x = 0 -/ simp
  obtain ⟨C, hC⟩ := this.exists_bound_of_continuous (th_smooth.continuous_deriv (by simp))
  --> C : ℝ;  hC : ∀ (x : ℝ), ‖deriv th x‖ ≤ C
  exact ⟨C ^ 2, fun x => by rw [← sq_abs]; /-> x : ℝ  ⊢ |deriv th x| ^ 2 ≤ C ^ 2 -/ exact pow_le_pow_left₀ (abs_nonneg _) (hC x) 2⟩

def cut (h : X → ℝ) (n : ℕ) (p : X) : ℝ := th (h p / (n + 1))
lemma cut_sm (h : Sm f) (n) : Sm (cut f n) := fun p hp => th_smooth.contDiffAt.comp p ((h p hp).div_const _)
lemma cut_one {n : ℕ} (h : f p ≤ n) : cut f n p = 1 := th_one (by rw [div_le_one (by positivity)]; /-> ⊢ f p ≤ ↑n + 1 -/ linarith)
lemma cut_ne {n : ℕ} (h : cut f n p ≠ 0) : f p ≤ 2 * (n + 1) := by
  contrapose! h; /-> h : 2 * (↑n + 1) < f p  ⊢ cut f n p = 0 -/ exact th_zero (by rw [le_div_iff₀ (by positivity)]; /-> ⊢ 2 * (↑n + 1) ≤ f p -/ exact h.le)

lemma cut_small (hP : P.Ok) (h : Sm f) (I : ℝ) {ε : ℝ} (hε : 0 < ε) (n : ℕ) :
    ∃ m ≥ n, ∃ c, c * I < ε ∧ ∀ p ∈ Om, Gam P (cut f m) (cut f m) p ≤ c * Gam P f f p := by
  obtain ⟨C, hC⟩ := th_deriv
  --> C : ℝ;  hC : ∀ (x : ℝ), deriv th x ^ 2 ≤ C
  have := (((tendsto_one_div_add_atTop_nhds_zero_nat (𝕜 := ℝ)).pow 2).const_mul C).mul_const I
  --> this : Tendsto (fun x => C * (1 / (↑x + 1)) ^ 2 * I) atTop (𝓝 (C * 0 ^ 2 * I))
  obtain ⟨m, h1, h2⟩ := ((eventually_ge_atTop n).and (this.eventually_lt_const (u := ε) (by simpa))).exists
  --> m : ℕ;  h1 : n ≤ m;  h2 : C * (1 / (↑m + 1)) ^ 2 * I < ε
  refine ⟨m, h1, _, h2, fun p hp => ?_⟩
  --> p : X;  hp : p ∈ Om  ⊢ Gam P (cut f m) (cut f m) p ≤ C * (1 / (↑m + 1)) ^ 2 * Gam P f f p
  rw [Gam_lin (a := deriv th (f p / (m + 1)) * (1 / (m + 1))) (b := 0) (f := f) (g := f)]
  --> ⊢ (deriv th (f p / (↑m + 1)) * (1 / (↑m + 1))) ^ 2 * Gam P f f p + 2 * (deriv th (f p / (↑m + 1)) * (1 / (↑m + 1))) * 0 * Gam P f f p + 0 ^ 2 * Gam P f f p ≤ …
  · have := Gam_nonneg hP f p
    --> this : 0 ≤ Gam P f f p
    simp only [mul_zero, zero_mul, add_zero, zero_pow two_ne_zero, mul_pow]; gcongr; /-> ⊢ deriv th (f p / (↑m + 1)) ^ 2 ≤ C -/ exact hC _
  --> ⊢ ∀ (i : Ix), pd i (cut f m) p = deriv th (f p / (↑m + 1)) * (1 / (↑m + 1)) * pd i f p + 0 * pd i f p
  · intro i
    --> i : Ix
    rw [zero_mul, add_zero]
    --> ⊢ pd i (cut f m) p = deriv th (f p / (↑m + 1)) * (1 / (↑m + 1)) * pd i f p
    exact pd_comp (a := fun x => th (x / (m + 1))) h hp
      ((th_smooth.differentiable (by simp) _).hasDerivAt.comp _ ((hasDerivAt_id' _).div_const _))

lemma Gam_log (hf : Sm f) (hp : p ∈ Om) (h : 0 < f p) :
    Gam P (fun p => Real.log (f p)) (fun p => Real.log (f p)) p = Gam P f f p / f p ^ 2 := by
  rw [Gam_lin (a := (f p)⁻¹) (b := 0) (f := f) (g := f)]
  --> ⊢ (f p)⁻¹ ^ 2 * Gam P f f p + 2 * (f p)⁻¹ * 0 * Gam P f f p + 0 ^ 2 * Gam P f f p = Gam P f f p / f p ^ 2
  · simp; /-> ⊢ (f p ^ 2)⁻¹ * Gam P f f p = Gam P f f p / f p ^ 2 -/ ring
  --> ⊢ ∀ (i : Ix), pd i (fun p => Real.log (f p)) p = (f p)⁻¹ * pd i f p + 0 * pd i f p
  · intro i; /-> i : Ix -/ simp [pd_comp hf hp (Real.hasDerivAt_log h.ne')]

lemma shear_mp : MeasurePreserving (fun p : X => (p.1 - p.2, p.2)) := measurePreserving_sub_prod volume volume

/-- The inverse squares of the distances are locally integrable. -/
lemma int_sing (hc : Continuous f) (hs : HasCompactSupport f) :
    Integrable (fun p => f p / r12 p ^ 2) ∧ Integrable (fun p => f p / r13 p ^ 2) ∧ Integrable (fun p => f p / r23 p ^ 2) := by
  have rad (n : ℕ) : Integrable fun x : Space => ‖x‖ ^ n * Real.exp (-‖x‖) / ‖x‖ ^ 2 := by
    rw [integrable_fun_norm_addHaar volume (f := fun r => r ^ n * Real.exp (-r) / r ^ 2)]
    --> ⊢ IntegrableOn (fun y => y ^ (Module.finrank ℝ Space - 1) • (y ^ n * Real.exp (-y) / y ^ 2)) (Ioi 0) volume
    refine (Real.GammaIntegral_convergent (s := n + 1) (by positivity)).congr_fun (fun x (hx : 0 < x) => ?_) measurableSet_Ioi
    --> x : ℝ;  hx : 0 < x
    --> ⊢ (fun x => Real.exp (-x) * x ^ (↑n + 1 - 1)) x = x ^ (Module.finrank ℝ Space - 1) • (x ^ n * Real.exp (-x) / x ^ 2)
    simp; /-> ⊢ Real.exp (-x) * x ^ n = x ^ 2 * (x ^ n * Real.exp (-x) / x ^ 2) -/ field_simp
  have key (T : X → X) (hT : MeasurePreserving T) (hT' : Continuous T) : Integrable fun p => f p / ‖(T p).1‖ ^ 2 := by
    have c : Continuous fun p => f p * (Real.exp ‖(T p).1‖ * Real.exp ‖(T p).2‖) := by fun_prop
    have cs : HasCompactSupport fun p => f p * (Real.exp ‖(T p).1‖ * Real.exp ‖(T p).2‖) := hs.mul_right
    obtain ⟨C, hC⟩ := cs.exists_bound_of_continuous c
    --> C : ℝ;  hC : ∀ (x : X), ‖f x * (Real.exp ‖(T x).1‖ * Real.exp ‖(T x).2‖)‖ ≤ C
    have r2 : Integrable fun x : Space => Real.exp (-‖x‖) := (rad 2).congr <| by
      --> ⊢ (fun x => ‖x‖ ^ 2 * Real.exp (-‖x‖) / ‖x‖ ^ 2) =ᵐ[volume] fun x => Real.exp (-‖x‖)
      filter_upwards [Measure.ae_ne volume 0] with x hx; /-> x : Space;  hx : x ≠ 0  ⊢ ‖x‖ ^ 2 * Real.exp (-‖x‖) / ‖x‖ ^ 2 = Real.exp (-‖x‖) -/ simp [hx]
    refine ((hT.integrable_comp_of_integrable ((rad 0).mul_prod r2)).bdd_mul c.aestronglyMeasurable (.of_forall hC)).congr (.of_forall fun p => ?_)
    --> p : X
    --> ⊢ (fun x => f x * (Real.exp ‖(T x).1‖ * Real.exp ‖(T x).2‖) * ((fun z => ‖z.1‖ ^ 0 * Real.exp (-‖z.1‖) / ‖z.1‖ ^ 2 * Real.exp (-‖z.2‖)) ∘ T) x) p = (fun p => f p / ‖(T p).1‖ ^ 2) p
    simp [Real.exp_neg]; /-> ⊢ f p * (Real.exp ‖(T p).1‖ * Real.exp ‖(T p).2‖) * ((Real.exp ‖(T p).1‖)⁻¹ / ‖(T p).1‖ ^ 2 * (Real.exp ‖(T p).2‖)⁻¹) = f p / ‖(T p).1‖ ^ 2 -/ field_simp
  have a := key id (.id _) continuous_id
  --> a : Integrable (fun p => f p / ‖(id p).1‖ ^ 2) volume
  have b := key _ shear_mp (by fun_prop)
  --> b : Integrable (fun p => f p / ‖(p.1 - p.2, p.2).1‖ ^ 2) volume
  have c := key Prod.swap Measure.measurePreserving_swap continuous_swap
  --> c : Integrable (fun p => f p / ‖(Prod.swap p).1‖ ^ 2) volume
  exact ⟨a, b, c⟩

lemma int_decay : Integrable fun p : X => 1 / (1 + r12 p) ^ 4 * (1 / (1 + r23 p) ^ 4) := by
  have : Integrable fun x : Space => 1 / (1 + ‖x‖) ^ 4 := by
    simpa [zpow_ofNat] using integrable_one_add_norm (E := Space) (μ := volume) (r := 4) (by norm_num)
  exact this.mul_prod this

def rho (p : X) : ℝ := 1 + (r12 p * r12 p + r23 p * r23 p)
lemma rho_pos (p) : 0 < rho p := by unfold rho r12 r23; /-> ⊢ 0 < 1 + (‖p.1‖ * ‖p.1‖ + ‖p.2‖ * ‖p.2‖) -/ positivity
@[fun_prop] lemma cont_rho : Continuous rho := by unfold rho; fun_prop

set_option maxHeartbeats 1000000 in
/-- Cutoffs that remove infinity and the collisions, at a cost that tends to zero. -/
lemma cutoffs (hP : P.Ok) (hf : Sm f) (hb : ∃ C, ∀ p ∈ Om, f p * f p ≤ C) (hi : Integrable fun p => f p * f p / rho p) :
    ∃ χ : ℕ → X → ℝ, (∀ n, TO (χ n)) ∧ (∀ n p, |χ n p| ≤ 1) ∧
      (∀ K ⊆ Om, IsCompact K → ∀ᶠ n in atTop, ∀ p ∈ K, χ n =ᶠ[𝓝 p] 1) ∧
      Tendsto (fun n => ∫ p, Gam P (χ n) (χ n) p * (f p * f p)) atTop (𝓝 0) := by
  obtain ⟨C, hC⟩ := hb
  --> C : ℝ;  hC : ∀ p ∈ Om, f p * f p ≤ C
  have jr : Jet P rho _ _ := (Jet.const P 1).add (((jet12 P).mul (jet12 P)).add ((jet23 P).mul (jet23 P)))
  --> jr : Jet P rho (fun p => (0, 0, 0) + (r12 p • (1, 0, 0) + r12 p • (1, 0, 0) + (r23 p • (0, 0, 1) + r23 p • (0, 0, 1)))) fun p => 0 + (r12 p * (2 / r12 p) + r12 p * (2 / r12 p) + 2 * met P (r12 p) (r13 p) (r23 p) (1, 0, 0) (1, 0, 0) + (r23 p * (2 * (1 - P.k1 + P.k3) / r23 p) + r23 p * (2 * (1 - P.k1 + P.k3) / r23 p) + 2 * met P (r12 p) (r13 p) (r23 p) (0, 0, 1) (0, 0, 1)))
  let a (p : X) := Real.log (rho p)
  let J (p : X) := r12 p * r13 p * r23 p
  let b (p : X) := -1 * Real.log (J p)
  have hJ {p} (hp : p ∈ Om) : 0 < J p := mul_pos (mul_pos hp.1 hp.2.1) hp.2.2
  have sJ : Sm J := (sm12.mul sm13).mul sm23
  have sl : Sm fun p => Real.log (J p) := fun p hp => (sJ p hp).log (hJ hp).ne'
  have sa : Sm a := fun p hp => (jr.sm p hp).log (rho_pos p).ne'
  have sb : Sm b := (Sm.const _).mul sl
  obtain ⟨k1, k2, k3⟩ := id hP
  --> k1 : 0 < P.k1;  k2 : P.k1 < 1;  k3 : 0 < P.k3
  have ga (p) (hp : p ∈ Om) : Gam P a a p ≤ (8 + 4 * P.k3) / rho p := by
    have : Gam P rho rho p ≤ (8 + 4 * P.k3) * rho p := by
      have : Gam P rho rho p = 4 * r12 p ^ 2 + 4 * (1 - P.k1 + P.k3) * r23 p ^ 2 + 4 * (1 - P.k1) * (r12 p ^ 2 + r23 p ^ 2 - r13 p ^ 2) := by
        rw [jr.gam jr hp]; obtain ⟨h1, h2, h3⟩ := hp; simp [met]; field_simp; /-> h1 : 0 < r12 p;  h2 : 0 < r13 p;  h3 : 0 < r23 p  ⊢ (1 + 1) ^ 2 * ((r12 p ^ 2 + (1 - P.k1 + P.k3) * r23 p ^ 2) * 2 + (1 + 1) * (1 - P.k1) * (r12 p ^ 2 + r23 p ^ 2 - r13 p ^ 2)) = 2 * 4 * (r12 p ^ 2 + (1 - P.k1 + P.k3) * r23 p ^ 2 + (1 - P.k1) * (r12 p ^ 2 + r23 p ^ 2 - r13 p ^ 2)) -/ ring
      rw [this, rho]; /-> ⊢ 4 * r12 p ^ 2 + 4 * (1 - P.k1 + P.k3) * r23 p ^ 2 + 4 * (1 - P.k1) * (r12 p ^ 2 + r23 p ^ 2 - r13 p ^ 2) ≤ (8 + 4 * P.k3) * (1 + (r12 p * r12 p + r23 p * r23 p)) -/ nlinarith [sq_nonneg (r12 p), sq_nonneg (r13 p), sq_nonneg (r23 p)]
    have h := rho_pos p
    --> h : 0 < rho p
    rw [Gam_log jr.sm hp h, div_le_div_iff₀ (by positivity) h]; /-> ⊢ Gam P rho rho p * rho p ≤ (8 + 4 * P.k3) * rho p ^ 2 -/ nlinarith
  let w (p : X) := 4 / r12 p ^ 2 + 4 * (P.k1 + P.k3) / r13 p ^ 2 + 4 * (1 - P.k1 + P.k3) / r23 p ^ 2
  have gb (p) (hp : p ∈ Om) : Gam P b b p ≤ w p := by
    have e : w p = 4 / r12 p ^ 2 * Gam P r12 r12 p + 4 / r13 p ^ 2 * Gam P r13 r13 p + 4 / r23 p ^ 2 * Gam P r23 r23 p := by
      simp [(jet12 P).gam (jet12 P) hp, (jet13 P).gam (jet13 P) hp, (jet23 P).gam (jet23 P) hp, met, w]; /-> ⊢ 4 / r12 p ^ 2 + 4 * (P.k1 + P.k3) / r13 p ^ 2 + 4 * (1 - P.k1 + P.k3) / r23 p ^ 2 = 4 / r12 p ^ 2 + 4 / r13 p ^ 2 * (P.k1 + P.k3) + 4 / r23 p ^ 2 * (1 - P.k1 + P.k3) -/ ring
    simp only [e, Gam, Finset.mul_sum, ← Finset.sum_add_distrib]
    --> ⊢ ∑ i, P.k i * (pd i b p * pd i b p) ≤ ∑ x, (4 / r12 p ^ 2 * (P.k x * (pd x r12 p * pd x r12 p)) + 4 / r13 p ^ 2 * (P.k x * (pd x r13 p * pd x r13 p)) + 4 / r23 p ^ 2 * (P.k x * (pd x r23 p * pd x r23 p)))
    refine Finset.sum_le_sum fun i _ => ?_
    --> i : Ix;  x✝ : i ∈ Finset.univ
    --> ⊢ P.k i * (pd i b p * pd i b p) ≤ 4 / r12 p ^ 2 * (P.k i * (pd i r12 p * pd i r12 p)) + 4 / r13 p ^ 2 * (P.k i * (pd i r13 p * pd i r13 p)) + 4 / r23 p ^ 2 * (P.k i * (pd i r23 p * pd i r23 p))
    have : pd i b p = -(pd i r12 p / r12 p + pd i r13 p / r13 p + pd i r23 p / r23 p) := by
      rw [pd_mul (Sm.const _) sl hp, pd_comp sJ hp (Real.hasDerivAt_log (hJ hp).ne'), pd_mul (sm12.mul sm13) sm23 hp, pd_mul sm12 sm13 hp]
      --> ⊢ -1 * ((J p)⁻¹ * (r12 p * r13 p * pd i r23 p + r23 p * (r12 p * pd i r13 p + r13 p * pd i r12 p))) + Real.log (J p) * pd i (fun x => -1) p = …
      obtain ⟨h1, h2, h3⟩ := hp; simp [J]; field_simp; /-> h1 : 0 < r12 p;  h2 : 0 < r13 p;  h3 : 0 < r23 p  ⊢ -(r13 p * r12 p * pd i r23 p + …) = -(r13 p * r12 p * pd i r23 p) + r23 p * (-(r12 p * pd i r13 p) + -(r13 p * pd i r12 p)) -/ ring
    have h (x y z : ℝ) : (x + y + z) ^ 2 ≤ 4 * (x ^ 2 + y ^ 2 + z ^ 2) := by
      nlinarith [sq_nonneg (x + y - z), sq_nonneg (x - y + z), sq_nonneg (x - y - z)]
    rw [this]
    --> ⊢ P.k i * (-(pd i r12 p / r12 p + pd i r13 p / r13 p + pd i r23 p / r23 p) * -(pd i r12 p / r12 p + pd i r13 p / r13 p + pd i r23 p / r23 p)) ≤ …
    convert mul_le_mul_of_nonneg_left (h (pd i r12 p / r12 p) (pd i r13 p / r13 p) (pd i r23 p / r23 p)) (hP.k i).le using 1 <;> first | rfl | ring
  have ca (n) : HasCompactSupport (cut a n) := by
    refine HasCompactSupport.intro (isCompact_closedBall 0 (Real.exp (2 * (n + 1)))) fun p hp => ?_
    --> p : X;  hp : p ∉ Metric.closedBall 0 (Real.exp (2 * (↑n + 1)))  ⊢ cut a n p = 0
    contrapose! hp
    --> hp : cut a n p ≠ 0  ⊢ p ∈ Metric.closedBall 0 (Real.exp (2 * (↑n + 1)))
    have := (Real.log_le_iff_le_exp (rho_pos p)).1 (cut_ne hp)
    --> this : rho p ≤ Real.exp (2 * (↑n + 1))
    simp only [rho, r12, r23] at this
    --> this : 1 + (‖p.1‖ * ‖p.1‖ + ‖p.2‖ * ‖p.2‖) ≤ Real.exp (2 * (↑n + 1))
    rw [mem_closedBall_zero_iff, norm_prod_le_iff]
    --> ⊢ ‖p.1‖ ≤ Real.exp (2 * (↑n + 1)) ∧ ‖p.2‖ ≤ Real.exp (2 * (↑n + 1))
    constructor <;> nlinarith [sq_nonneg (‖p.1‖ - 1), sq_nonneg (‖p.2‖ - 1), norm_nonneg p.1, norm_nonneg p.2]
  let χ (n m : ℕ) := Om.indicator fun p => cut a n p * cut b m p
  have e (n m) (p) (hp : p ∈ Om) : χ n m p = cut a n p * cut b m p := indicator_of_mem hp _
  have T (n m) : TO (χ n m) := by
    refine ⟨((cut_sm sa n).mul (cut_sm sb m)).congr (e n m), (ca n).mono fun p hp h => hp (by simp [χ, h]), ?_⟩
    --> ⊢ tsupport (χ n m) ⊆ Om
    refine (closure_minimal (t := {p | Real.exp (-(2 * (m + 1))) ≤ J p}) (fun p hp => ?_) (isClosed_le continuous_const (by fun_prop))).trans fun p hp => ?_
    --> p : X;  hp : p ∈ Function.support (χ n m)  ⊢ p ∈ {p | Real.exp (-(2 * (↑m + 1))) ≤ J p}
    · obtain ⟨h1, h2⟩ := indicator_apply_ne_zero.1 hp
      --> h1 : p ∈ Om;  h2 : p ∈ Function.support fun p => cut a n p * cut b m p
      have := cut_ne (right_ne_zero_of_mul h2)
      --> this : b p ≤ 2 * (↑m + 1)
      exact (Real.le_log_iff_exp_le (hJ h1)).1 (by simp only [b] at this; /-> this : -1 * Real.log (J p) ≤ 2 * (↑m + 1)  ⊢ -(2 * (↑m + 1)) ≤ Real.log (J p) -/ linarith)
    --> p : X;  hp : p ∈ {p | Real.exp (-(2 * (↑m + 1))) ≤ J p}  ⊢ p ∈ Om
    · have := ((Real.exp_pos _).trans_le hp).ne'
      --> this : J p ≠ 0
      simp only [J, mul_ne_zero_iff] at this
      --> this : (r12 p ≠ 0 ∧ r13 p ≠ 0) ∧ r23 p ≠ 0
      exact ⟨(norm_nonneg _).lt_of_ne' this.1.1, (norm_nonneg _).lt_of_ne' this.1.2, (norm_nonneg _).lt_of_ne' this.2⟩
  have small (k : ℕ) : ∃ n ≥ k, ∃ m ≥ k, ∫ p, Gam P (χ n m) (χ n m) p * (f p * f p) ≤ 1 / (k + 1) := by
    have hε : 0 < 1 / (k + 1 : ℝ) / 2 := by positivity
    obtain ⟨n, hn, c, hc, gc⟩ := cut_small hP sa (∫ p, 2 * (Gam P a a p * (f p * f p))) hε k
    --> n : ℕ;  hn : n ≥ k;  c : ℝ;  hc : c * ∫ (p : X), 2 * (Gam P a a p * (f p * f p)) < 1 / (↑k + 1) / 2
    --> gc : ∀ p ∈ Om, Gam P (cut a n) (cut a n) p ≤ c * Gam P a a p
    obtain ⟨m, hm, d, hd, gd⟩ := cut_small hP sb (∫ p, 2 * (cut a n p * cut a n p * Gam P b b p * (f p * f p))) hε k
    --> m : ℕ;  hm : m ≥ k;  d : ℝ
    --> hd : d * ∫ (p : X), 2 * (cut a n p * cut a n p * Gam P b b p * (f p * f p)) < 1 / (↑k + 1) / 2
    --> gd : ∀ p ∈ Om, Gam P (cut b m) (cut b m) p ≤ d * Gam P b b p
    have I1 : Integrable fun p => Gam P a a p * (f p * f p) :=
      (hi.const_mul (8 + 4 * P.k3)).mono' ((sa.gam sa).mul (hf.mul hf)).meas <| ae_Om.mono fun p hp => by
        --> p : X;  hp : p ∈ Om  ⊢ ‖Gam P a a p * (f p * f p)‖ ≤ (8 + 4 * P.k3) * (f p * f p / rho p)
        rw [Real.norm_of_nonneg (mul_nonneg (Gam_nonneg hP _ _) (mul_self_nonneg _))]
        --> ⊢ Gam P a a p * (f p * f p) ≤ (8 + 4 * P.k3) * (f p * f p / rho p)
        exact (mul_le_mul_of_nonneg_right (ga p hp) (mul_self_nonneg _)).trans_eq (by ring)
    have cc : Continuous (cut a n) := th_smooth.continuous.comp ((cont_rho.log fun p => (rho_pos p).ne').div_const _)
    obtain ⟨s1, s2, s3⟩ := int_sing (f := fun p => cut a n p * cut a n p) (cc.mul cc) (ca n).mul_right
    --> s1 : Integrable (fun p => cut a n p * cut a n p / r12 p ^ 2) volume
    --> s2 : Integrable (fun p => cut a n p * cut a n p / r13 p ^ 2) volume
    --> s3 : Integrable (fun p => cut a n p * cut a n p / r23 p ^ 2) volume
    have I2 : Integrable fun p => cut a n p * cut a n p * Gam P b b p * (f p * f p) :=
      ((((s1.const_mul 4).add (s2.const_mul (4 * (P.k1 + P.k3)))).add (s3.const_mul (4 * (1 - P.k1 + P.k3)))).mul_const C).mono'
        ((((cut_sm sa n).mul (cut_sm sa n)).mul (sb.gam sb)).mul (hf.mul hf)).meas <| ae_Om.mono fun p hp => by
        --> p : X;  hp : p ∈ Om
        --> ⊢ ‖cut a n p * cut a n p * Gam P b b p * (f p * f p)‖ ≤ (((fun x => 4 * (cut a n x * cut a n x / r12 x ^ 2)) + fun x => 4 * (P.k1 + P.k3) * (cut a n x * cut a n x / r13 x ^ 2)) + fun x => 4 * (1 - P.k1 + P.k3) * (cut a n x * cut a n x / r23 x ^ 2)) p * C
        have h1 := mul_self_nonneg (cut a n p)
        --> h1 : 0 ≤ cut a n p * cut a n p
        have h2 := mul_nonneg h1 (Gam_nonneg hP b p)
        --> h2 : 0 ≤ cut a n p * cut a n p * Gam P b b p
        have h3 := mul_le_mul_of_nonneg_left (gb p hp) h1
        --> h3 : cut a n p * cut a n p * Gam P b b p ≤ cut a n p * cut a n p * w p
        rw [Real.norm_of_nonneg (mul_nonneg h2 (mul_self_nonneg _))]
        --> ⊢ cut a n p * cut a n p * Gam P b b p * (f p * f p) ≤ (((fun x => 4 * (cut a n x * cut a n x / r12 x ^ 2)) + fun x => 4 * (P.k1 + P.k3) * (cut a n x * cut a n x / r13 x ^ 2)) + fun x => 4 * (1 - P.k1 + P.k3) * (cut a n x * cut a n x / r23 x ^ 2)) p * C
        exact (mul_le_mul h3 (hC p hp) (mul_self_nonneg _) (h2.trans h3)).trans_eq (by simp only [w, Pi.add_apply]; /-> ⊢ cut a n p * cut a n p * (4 / r12 p ^ 2 + 4 * (P.k1 + P.k3) / r13 p ^ 2 + 4 * (1 - P.k1 + P.k3) / r23 p ^ 2) * C = (4 * (cut a n p * cut a n p / r12 p ^ 2) + 4 * (P.k1 + P.k3) * (cut a n p * cut a n p / r13 p ^ 2) + 4 * (1 - P.k1 + P.k3) * (cut a n p * cut a n p / r23 p ^ 2)) * C -/ ring)
    refine ⟨n, hn, m, hm, ?_⟩
    --> ⊢ ∫ (p : X), Gam P (χ n m) (χ n m) p * (f p * f p) ≤ 1 / (↑k + 1)
    have A := (I1.const_mul 2).const_mul c
    --> A : Integrable (fun x => c * (2 * (Gam P a a x * (f x * f x)))) volume
    have B := (I2.const_mul 2).const_mul d
    --> B : Integrable (fun x => d * (2 * (cut a n x * cut a n x * Gam P b b x * (f x * f x)))) volume
    refine (integral_mono_ae (((T n m).gam (T n m).sm).mul (hf.mul hf)).int (A.add B) (ae_Om.mono fun p hp => ?_)).trans ?_
    --> p : X;  hp : p ∈ Om
    --> ⊢ (fun p => …) p ≤ ((fun x => c * (2 * (Gam P a a x * (f x * f x)))) + fun x => d * (2 * (cut a n x * cut a n x * Gam P b b x * (f x * f x)))) p
    · have h1 := Gam_le hP (u := χ n m) fun i => (pd_congr (e n m) hp).trans (pd_mul (cut_sm sa n) (cut_sm sb m) hp)
      --> h1 : Gam P (χ n m) (χ n m) p ≤ 2 * cut a n p ^ 2 * Gam P (cut b m) (cut b m) p + 2 * cut b m p ^ 2 * Gam P (cut a n) (cut a n) p
      have h2 : cut b m p ^ 2 ≤ 1 := (sq_le_one_iff_abs_le_one _).2 (th_abs _)
      have h3 := mul_le_mul h2 (gc p hp) (Gam_nonneg hP _ _) zero_le_one
      --> h3 : cut b m p ^ 2 * Gam P (cut a n) (cut a n) p ≤ 1 * (c * Gam P a a p)
      have h4 := mul_le_mul_of_nonneg_left (gd p hp) (sq_nonneg (cut a n p))
      --> h4 : cut a n p ^ 2 * Gam P (cut b m) (cut b m) p ≤ cut a n p ^ 2 * (d * Gam P b b p)
      have : Gam P (χ n m) (χ n m) p ≤ 2 * c * Gam P a a p + 2 * cut a n p ^ 2 * d * Gam P b b p := by linarith
      exact (mul_le_mul_of_nonneg_right this (mul_self_nonneg _)).trans_eq (by simp only [Pi.add_apply]; /-> ⊢ (2 * c * Gam P a a p + 2 * cut a n p ^ 2 * d * Gam P b b p) * (f p * f p) = c * (2 * (Gam P a a p * (f p * f p))) + d * (2 * (cut a n p * cut a n p * Gam P b b p * (f p * f p))) -/ ring)
    --> ⊢ ∫ (x : X), ((fun x => c * (2 * (Gam P a a x * (f x * f x)))) + fun x => d * (2 * (cut a n x * cut a n x * Gam P b b x * (f x * f x)))) x ≤ 1 / (↑k + 1)
    · rw [integral_add' A B, integral_const_mul c, integral_const_mul d]; /-> ⊢ (c * ∫ (a_1 : X), 2 * (Gam P a a a_1 * (f a_1 * f a_1))) + d * ∫ (a_1 : X), 2 * (cut a n a_1 * cut a n a_1 * Gam P b b a_1 * (f a_1 * f a_1)) ≤ 1 / (↑k + 1) -/ linarith
  choose n hn m hm h using small
  --> n : ℕ → ℕ;  hn : ∀ (k : ℕ), n k ≥ k;  m : ℕ → ℕ;  hm : ∀ (k : ℕ), m k ≥ k
  --> h : ∀ (k : ℕ), ∫ (p : X), Gam P (χ (n k) (m k)) (χ (n k) (m k)) p * (f p * f p) ≤ 1 / (↑k + 1)
  refine ⟨fun k => χ (n k) (m k), fun k => T _ _, fun k p => ?_, fun K hK cK => ?_,
    squeeze_zero (fun k => integral_nonneg fun p => mul_nonneg (Gam_nonneg hP _ _) (mul_self_nonneg _)) h
      tendsto_one_div_add_atTop_nhds_zero_nat⟩
  --> k : ℕ;  p : X  ⊢ |(fun k => χ (n k) (m k)) k p| ≤ 1
  · by_cases hp : p ∈ Om
    --> hp : p ∈ Om
    · simp only [e _ _ p hp, abs_mul]; /-> ⊢ |cut a (n k) p| * |cut b (m k) p| ≤ 1 -/ exact mul_le_one₀ (th_abs _) (abs_nonneg _) (th_abs _)
    --> hp : p ∉ Om
    · simp [χ, hp]
  --> K : Set X;  hK : K ⊆ Om;  cK : IsCompact K
  --> ⊢ ∀ᶠ (n_1 : ℕ) in atTop, ∀ p ∈ K, (fun k => χ (n k) (m k)) n_1 =ᶠ[𝓝 p] 1
  · have ev {g} (hg : Sm g) : ∀ᶠ k : ℕ in atTop, ∀ p ∈ K, ∀ᶠ q in 𝓝 p, g q < k := by
      obtain ⟨M, hM⟩ := cK.bddAbove_image (f := g) fun p hp => (hg p (hK hp)).continuousAt.continuousWithinAt
      --> M : ℝ;  hM : M ∈ upperBounds (g '' K)
      filter_upwards [tendsto_natCast_atTop_atTop.eventually_gt_atTop M] with k hk p hp
      --> k : ℕ;  hk : M < ↑k;  p : X;  hp : p ∈ K
      exact (hg p (hK hp)).continuousAt.eventually_lt_const ((hM ⟨p, hp, rfl⟩).trans_lt hk)
    filter_upwards [ev sa, ev sb] with k h1 h2 p hp
    --> k : ℕ;  h1 : ∀ p ∈ K, ∀ᶠ (q : X) in 𝓝 p, a q < ↑k;  h2 : ∀ p ∈ K, ∀ᶠ (q : X) in 𝓝 p, b q < ↑k;  p : X
    --> hp : p ∈ K  ⊢ χ (n k) (m k) =ᶠ[𝓝 p] 1
    filter_upwards [h1 p hp, h2 p hp, isOpen_Om.mem_nhds (hK hp)] with q h1 h2 h3
    --> q : X;  h1 : a q < ↑k;  h2 : b q < ↑k;  h3 : q ∈ Om  ⊢ χ (n k) (m k) q = 1 q
    rw [e _ _ q h3, cut_one (h1.le.trans (mod_cast hn k)), cut_one (h2.le.trans (mod_cast hm k))]; /-> ⊢ 1 * 1 = 1 q -/ simp

/-- A trial function, which need not be square integrable. -/
structure Nice (P : Par) (f : X → ℝ) : Prop where
  sm : Sm f
  bd : ∃ C, ∀ p ∈ Om, f p * f p ≤ C
  dec : Integrable fun p => f p * f p / rho p
  int : Integrable fun p => f p * Op P f p

lemma Nice.approx (hP : P.Ok) (hf : Nice P f) : ∃ v : ℕ → X → ℝ, (∀ n, TO (v n)) ∧
    Tendsto (fun n => Qf P (v n)) atTop (𝓝 (∫ p, f p * Op P f p)) ∧
    Tendsto (fun n => ∫ p, v n p * Op P f p) atTop (𝓝 (∫ p, f p * Op P f p)) ∧
    (∀ u, TO u → ∀ᶠ n in atTop, ∫ p, u p * Op P (v n) p = ∫ p, u p * Op P f p) ∧
    ∀ g : X → ℝ, Integrable (fun p => f p * f p * g p) →
      Tendsto (fun n => ∫ p, v n p * v n p * g p) atTop (𝓝 (∫ p, f p * f p * g p)) := by
  obtain ⟨χ, h1, h2, h3, h4⟩ := cutoffs hP hf.sm hf.bd hf.dec
  --> χ : ℕ → X → ℝ;  h1 : ∀ (n : ℕ), TO (χ n);  h2 : ∀ (n : ℕ) (p : X), |χ n p| ≤ 1
  --> h3 : ∀ K ⊆ Om, IsCompact K → ∀ᶠ (n : ℕ) in atTop, ∀ p ∈ K, χ n =ᶠ[𝓝 p] 1
  --> h4 : Tendsto (fun n => ∫ (p : X), Gam P (χ n) (χ n) p * (f p * f p)) atTop (𝓝 0)
  have dom {g : X → ℝ} (hg : Integrable g) (k : ℕ) : Tendsto (fun n => ∫ p, χ n p ^ k * g p) atTop (𝓝 (∫ p, g p)) := by
    refine tendsto_integral_of_dominated_convergence _ (fun n => ((h1 n).sm.meas.pow k).mul hg.1) hg.norm
      (fun n => .of_forall fun p => ?_) (ae_Om.mono fun p hp => tendsto_const_nhds.congr' ?_)
    --> n : ℕ;  p : X  ⊢ ‖χ n p ^ k * g p‖ ≤ ‖g p‖
    · rw [norm_mul, norm_pow]; /-> ⊢ ‖χ n p‖ ^ k * ‖g p‖ ≤ ‖g p‖ -/ exact mul_le_of_le_one_left (norm_nonneg _) (pow_le_one₀ (norm_nonneg _) (h2 n p))
    --> p : X;  hp : p ∈ Om  ⊢ (fun x => g p) =ᶠ[atTop] fun n => χ n p ^ k * g p
    · filter_upwards [h3 {p} (by simpa) isCompact_singleton] with n hn
      --> n : ℕ;  hn : ∀ p_1 ∈ {p}, χ n =ᶠ[𝓝 p_1] 1  ⊢ g p = χ n p ^ k * g p
      simp [(hn p rfl).eq_of_nhds]
  refine ⟨fun n p => χ n p * f p, fun n => (h1 n).mul hf.sm, ?_, by simpa [mul_assoc] using dom hf.int 1, fun u hu => ?_,
    fun g hg => (dom hg 2).congr fun n => int_congr fun p _ => by ring⟩
  --> ⊢ Tendsto (fun n => Qf P ((fun n p => χ n p * f p) n)) atTop (𝓝 (∫ (p : X), f p * Op P f p))
  · simpa [Qf_mul (h1 _) hf.sm, sq] using (dom hf.int 2).add h4
  --> u : X → ℝ;  hu : TO u
  --> ⊢ ∀ᶠ (n : ℕ) in atTop, ∫ (p : X), u p * Op P ((fun n p => χ n p * f p) n) p = ∫ (p : X), u p * Op P f p
  · filter_upwards [h3 _ hu.sub hu.cs] with n hn
    --> n : ℕ;  hn : ∀ p ∈ tsupport u, χ n =ᶠ[𝓝 p] 1
    --> ⊢ ∫ (p : X), u p * Op P (fun p => χ n p * f p) p = ∫ (p : X), u p * Op P f p
    refine int_congr fun p _ => ?_
    --> p : X;  x✝ : p ∈ Om  ⊢ u p * Op P (fun p => χ n p * f p) p = u p * Op P f p
    by_cases hp : p ∈ tsupport u
    --> hp : p ∈ tsupport u
    · have e : (fun p => χ n p * f p) =ᶠ[𝓝 p] f := (hn p hp).mono fun q hq => by simp [hq]
      have c {f g : X → ℝ} (e : f =ᶠ[𝓝 p] g) (i) : pd i f =ᶠ[𝓝 p] pd i g :=
        (e.fderiv (𝕜 := ℝ)).mono fun q hq => by simp only [pd, hq]
      simp [Op, Lap, (c (c e _) _).eq_of_nhds, (hn p hp).eq_of_nhds]
    --> hp : p ∉ tsupport u
    · simp [image_eq_zero_of_notMem_tsupport hp]

lemma Nice.unstable (hP : P.Ok) (hf : Nice P f) (h : ∫ p, f p * Op P f p < 0) : ¬Stable P := fun hs => by
  --> ⊢ False
  obtain ⟨v, h1, h2, -⟩ := hf.approx hP
  --> v : ℕ → X → ℝ;  h1 : ∀ (n : ℕ), TO (v n)
  --> h2 : Tendsto (fun n => Qf P (v n)) atTop (𝓝 (∫ (p : X), f p * Op P f p))
  exact h.not_ge (ge_of_tendsto' h2 fun n => hs _ (h1 n).test)

lemma int_pot (P : Par) (hc : Continuous f) (hs : HasCompactSupport f) : Integrable fun p => Pot P p * f p := by
  have I : Integrable f := hc.integrable_of_hasCompactSupport hs
  have k {r : X → ℝ} (hr : Continuous r) (h : Integrable fun p => f p / r p ^ 2) : Integrable fun p => f p / r p := by
    refine (I.norm.add h.norm).mono' (hc.measurable.div hr.measurable).aestronglyMeasurable (.of_forall fun p => ?_)
    --> p : X  ⊢ ‖f p / r p‖ ≤ ((fun a => ‖f a‖) + fun a => ‖f a / r a ^ 2‖) p
    simp only [Pi.add_apply, div_eq_mul_inv, norm_mul, ← inv_pow, norm_pow]
    --> ⊢ ‖f p‖ * ‖(r p)⁻¹‖ ≤ ‖f p‖ + ‖f p‖ * ‖(r p)⁻¹‖ ^ 2
    nlinarith [mul_nonneg (norm_nonneg (f p)) (sq_nonneg (‖(r p)⁻¹‖ - 1 / 2)), norm_nonneg (f p)]
  obtain ⟨a, b, c⟩ := int_sing hc hs
  --> a : Integrable (fun p => f p / r12 p ^ 2) volume;  b : Integrable (fun p => f p / r13 p ^ 2) volume
  --> c : Integrable (fun p => f p / r23 p ^ 2) volume
  refine (((I.sub ((k cont_r12 a).const_mul 2)).add ((k cont_r13 b).const_mul (2 * P.Z))).sub
    ((k cont_r23 c).const_mul (2 * P.Z))).congr (.of_forall fun p => ?_)
  --> p : X
  --> ⊢ (((f - fun x => 2 * (f x / r12 x)) + fun x => 2 * P.Z * (f x / r13 x)) - fun x => 2 * P.Z * (f x / r23 x)) p = (fun p => Pot P p * f p) p
  simp only [Pot, Pi.add_apply, Pi.sub_apply]; /-> ⊢ f p - 2 * (f p / r12 p) + 2 * P.Z * (f p / r13 p) - 2 * P.Z * (f p / r23 p) = (1 - 2 / r12 p + 2 * P.Z / r13 p - 2 * P.Z / r23 p) * f p -/ ring

lemma Test.int_gam (P : Par) (hf : Test f) : Integrable (Gam P f f) :=
  integrable_finsetSum _ fun i _ => ((hf.pd i).mul (hf.pd i)).int.const_mul _
lemma Test.int_pot (P : Par) (hf : Test f) : Integrable fun p => Pot P p * f p ^ 2 := by
  simp only [sq]; /-> ⊢ Integrable (fun p => Pot P p * (f p * f p)) volume -/ exact TB.int_pot P (hf.mul hf).1.continuous (hf.mul hf).2

lemma stable_of (hP : P.Ok) (h : ∀ u, TO u → 0 ≤ Qf P u) : Stable P := fun f hf => by
  --> ⊢ 0 ≤ Qf P f
  obtain ⟨g1, g2⟩ := green P hf.sm hf.sm fun i => hf.mul (hf.pd i)
  --> g1 : Integrable (fun p => Gam P f f p + f p * Lap P f p) volume
  --> g2 : ∫ (p : X), Gam P f f p + f p * Lap P f p = 0
  have I := (hf.int_gam P).fun_add (hf.int_pot P)
  --> I : Integrable (fun i => Gam P f f i + Pot P i * f i ^ 2) volume
  have e (p) : f p * Op P f p = (Gam P f f p + Pot P p * f p ^ 2) - (Gam P f f p + f p * Lap P f p) := by rw [Op]; /-> ⊢ f p * (Pot P p * f p - Lap P f p) = Gam P f f p + Pot P p * f p ^ 2 - (Gam P f f p + f p * Lap P f p) -/ ring
  have ff := hf.mul hf
  --> ff : Test fun p => f p * f p
  obtain ⟨C, hC⟩ := ff.2.exists_bound_of_continuous ff.1.continuous
  --> C : ℝ;  hC : ∀ (x : X), ‖f x * f x‖ ≤ C
  have : Nice P f := ⟨hf.sm, ⟨C, fun p _ => (le_abs_self _).trans (hC p)⟩,
    (ff.1.continuous.div cont_rho fun p => (rho_pos p).ne').integrable_of_hasCompactSupport
      (hf.2.mono fun p hp h => hp (by simp [h])), by simp only [e]; /-> ⊢ Integrable (fun p => Gam P f f p + Pot P p * f p ^ 2 - (Gam P f f p + f p * Lap P f p)) volume -/ exact I.sub g1⟩
  obtain ⟨v, h1, h2, -⟩ := this.approx hP
  --> v : ℕ → X → ℝ;  h1 : ∀ (n : ℕ), TO (v n)
  --> h2 : Tendsto (fun n => Qf P (v n)) atTop (𝓝 (∫ (p : X), f p * Op P f p))
  have := ge_of_tendsto' h2 fun n => h _ (h1 n)
  --> this : 0 ≤ ∫ (p : X), f p * Op P f p
  simp only [e] at this
  --> this : 0 ≤ ∫ (p : X), Gam P f f p + Pot P p * f p ^ 2 - (Gam P f f p + f p * Lap P f p)
  rwa [integral_sub I g1, g2, sub_zero] at this

/-- On a subspace of codimension one, the energy is at least `c / (r13 r23)`. -/
def Gap (P : Par) (c : ℝ) : Prop :=
  ∃ g, Sm g ∧ ∀ u, TO u → ∫ p, u p * g p = 0 → ∫ p, u p * u p * (c / (r13 p * r23 p)) ≤ Qf P u

lemma sm_weight (c : ℝ) : Sm fun p => c / (r13 p * r23 p) :=
  (Sm.const c).div (sm13.mul sm23) fun _ hp => (mul_pos hp.2.1 hp.2.2).ne'

/-- Temple's inequality, for a zero-energy resonance. -/
lemma Nice.temple (hP : P.Ok) (hf : Nice P f) {c : ℝ} (hc : 0 < c) (hg : Gap P c)
    (hN : Integrable fun p => Op P f p ^ 2 * (r13 p * r23 p))
    (h : ∫ p, Op P f p ^ 2 * (r13 p * r23 p) < c * ∫ p, f p * Op P f p) : Stable P := by
  refine stable_of hP fun u hu => ?_
  --> u : X → ℝ;  hu : TO u  ⊢ 0 ≤ Qf P u
  obtain ⟨g, sg, hg⟩ := hg
  --> g : X → ℝ;  sg : Sm g
  --> hg : ∀ (u : X → ℝ), TO u → ∫ (p : X), u p * g p = 0 → ∫ (p : X), u p * u p * (c / (r13 p * r23 p)) ≤ Qf P u
  obtain ⟨v, h1, h2, h3, h4, -⟩ := hf.approx hP
  --> v : ℕ → X → ℝ;  h1 : ∀ (n : ℕ), TO (v n)
  --> h2 : Tendsto (fun n => Qf P (v n)) atTop (𝓝 (∫ (p : X), f p * Op P f p))
  --> h3 : Tendsto (fun n => ∫ (p : X), v n p * Op P f p) atTop (𝓝 (∫ (p : X), f p * Op P f p))
  --> h4 : ∀ (u : X → ℝ), TO u → ∀ᶠ (n : ℕ) in atTop, ∫ (p : X), u p * Op P (v n) p = ∫ (p : X), u p * Op P f p
  generalize ∫ p, f p * Op P f p = q at *
  --> q : ℝ;  h : ∫ (p : X), Op P f p ^ 2 * (r13 p * r23 p) < c * q
  --> h2 : Tendsto (fun n => Qf P (v n)) atTop (𝓝 q)
  --> h3 : Tendsto (fun n => ∫ (p : X), v n p * Op P f p) atTop (𝓝 q)
  obtain ⟨ε, e1, e2⟩ := exists_between ((div_lt_iff₀' hc).2 h)
  --> ε : ℝ;  e1 : (∫ (p : X), Op P f p ^ 2 * (r13 p * r23 p)) / c < ε;  e2 : ε < q
  have e0 : 0 < ε := lt_of_le_of_lt (div_nonneg (integral_nonneg fun p => by unfold r13 r23; positivity) hc.le) e1
  have cs (w) (hw : TO w) (h0 : ∫ p, w p * g p = 0) : (∫ p, w p * Op P f p) ^ 2 ≤ ε * Qf P w := by
    have k (t : ℝ) : 2 * t * ∫ p, w p * Op P f p ≤ Qf P w + t ^ 2 * ε := by
      have A := ((hw.mul hw.sm).mul (sm_weight c)).int
      --> A : Integrable (fun p => w p * w p * (c / (r13 p * r23 p))) volume
      have B := (hN.div_const c).const_mul (t ^ 2)
      --> B : Integrable (fun x => t ^ 2 * (Op P f x ^ 2 * (r13 x * r23 x) / c)) volume
      rw [← integral_const_mul]
      --> ⊢ ∫ (a : X), 2 * t * (w a * Op P f a) ≤ Qf P w + t ^ 2 * ε
      refine (integral_mono_ae ((hw.mul hf.sm.op).smul _).int (A.add B) (ae_Om.mono fun p hp => ?_)).trans ?_
      --> p : X;  hp : p ∈ Om
      --> ⊢ (fun p => 2 * t * (w p * Op P f p)) p ≤ ((fun p => w p * w p * (c / (r13 p * r23 p))) + fun x => t ^ 2 * (Op P f x ^ 2 * (r13 x * r23 x) / c)) p
      · have hr := mul_pos hp.2.1 hp.2.2
        --> hr : 0 < r13 p * r23 p
        simp only [Pi.add_apply]
        --> ⊢ 2 * t * (w p * Op P f p) ≤ w p * w p * (c / (r13 p * r23 p)) + t ^ 2 * (Op P f p ^ 2 * (r13 p * r23 p) / c)
        generalize r13 p * r23 p = r at hr ⊢
        --> r : ℝ;  hr : 0 < r  ⊢ 2 * t * (w p * Op P f p) ≤ w p * w p * (c / r) + t ^ 2 * (Op P f p ^ 2 * r / c)
        field_simp; /-> ⊢ 2 * t * w p * Op P f p * c * r ≤ w p ^ 2 * c ^ 2 + t ^ 2 * Op P f p ^ 2 * r ^ 2 -/ nlinarith [sq_nonneg (w p * c - t * Op P f p * r)]
      --> ⊢ ∫ (x : X), ((fun p => w p * w p * (c / (r13 p * r23 p))) + fun x => t ^ 2 * (Op P f x ^ 2 * (r13 x * r23 x) / c)) x ≤ Qf P w + t ^ 2 * ε
      · rw [integral_add' A B, integral_const_mul, integral_div]; gcongr; /-> ⊢ ∫ (a : X), w a * w a * (c / (r13 a * r23 a)) ≤ Qf P w -/ exact hg w hw h0
    generalize ∫ p, w p * Op P f p = l at k ⊢
    --> l : ℝ;  k : ∀ (t : ℝ), 2 * t * l ≤ Qf P w + t ^ 2 * ε  ⊢ l ^ 2 ≤ ε * Qf P w
    have := k (l / ε); field_simp at this; /-> this : 2 * l ^ 2 ≤ ε * Qf P w + l ^ 2 -/ linarith
  by_contra! hQ
  --> hQ : Qf P u < 0  ⊢ False
  obtain ⟨l, hl⟩ : ∃ l, ∫ p, u p * Op P f p = l := ⟨_, rfl⟩
  have A0 : ε * Qf P u - l ^ 2 < 0 := by nlinarith [sq_nonneg l]
  have lim := (((h2.const_mul ε).sub (h3.pow 2)).const_mul (ε * Qf P u - l ^ 2)).sub (((h3.const_mul l).const_sub (ε * l)).pow 2)
  --> lim : Tendsto (fun x => (ε * Qf P u - l ^ 2) * (ε * Qf P (v x) - (∫ (p : X), v x p * Op P f p) ^ 2) - (ε * l - l * ∫ (p : X), v x p * Op P f p) ^ 2) atTop (𝓝 ((ε * Qf P u - l ^ 2) * (ε * q - q ^ 2) - (ε * l - l * q) ^ 2))
  obtain ⟨n, n1, n2⟩ := ((h4 u hu).and (lim.eventually_const_lt (u := 0) (by
    --> ⊢ 0 < (ε * Qf P u - l ^ 2) * (ε * q - q ^ 2) - (ε * l - l * q) ^ 2
    have : 0 < ε * (q - ε) * (l ^ 2 - Qf P u * q) := mul_pos (mul_pos e0 (by linarith)) (by nlinarith [sq_nonneg l])
    linarith))).exists
  --> n : ℕ;  n1 : ∫ (p : X), u p * Op P (v n) p = ∫ (p : X), u p * Op P f p
  --> n2 : 0 < (ε * Qf P u - l ^ 2) * (ε * Qf P (v n) - (∫ (p : X), v n p * Op P f p) ^ 2) - (ε * l - l * ∫ (p : X), v n p * Op P f p) ^ 2
  have lin {g} (sg : Sm g) (a b : ℝ) : ∫ p, (a * u p + b * v n p) * g p = a * (∫ p, u p * g p) + b * ∫ p, v n p * g p := by
    simp only [add_mul, mul_assoc]
    --> ⊢ ∫ (p : X), a * (u p * g p) + b * (v n p * g p) = (a * ∫ (p : X), u p * g p) + b * ∫ (p : X), v n p * g p
    rw [integral_add ((hu.mul sg).smul a).int (((h1 n).mul sg).smul b).int, integral_const_mul, integral_const_mul]
  obtain ⟨a, b, ab, h0⟩ : ∃ a b : ℝ, (a ≠ 0 ∨ b ≠ 0) ∧ a * (∫ p, u p * g p) + b * ∫ p, v n p * g p = 0 := by
    by_cases h : ∫ p, u p * g p = 0
    --> h : ∫ (p : X), u p * g p = 0
    · exact ⟨1, 0, by simp, by simp [h]⟩
    --> h : ¬∫ (p : X), u p * g p = 0
    · exact ⟨-∫ p, v n p * g p, ∫ p, u p * g p, .inr h, by ring⟩
  have k := cs _ ((hu.smul a).add ((h1 n).smul b)) ((lin sg a b).trans h0)
  --> k : (∫ (p : X), (a * u p + b * v n p) * Op P f p) ^ 2 ≤ ε * Qf P fun p => a * u p + b * v n p
  rw [lin hf.sm.op, Qf_lin hu (h1 n), n1, hl] at k
  --> k : (a * l + b * ∫ (p : X), v n p * Op P f p) ^ 2 ≤ ε * (a ^ 2 * Qf P u + 2 * a * b * l + b ^ 2 * Qf P (v n))
  have neg {A B C : ℝ} (hA : A < 0) (hD : 0 < A * C - B ^ 2) : A * a ^ 2 + 2 * B * a * b + C * b ^ 2 < 0 := by
    clear * - hA hD ab
    by_cases hb : b = 0
    --> hb : b = 0
    · have := sq_pos_of_ne_zero (ab.resolve_right (not_not.2 hb)); subst hb; /-> this : 0 < a ^ 2;  ab : a ≠ 0 ∨ 0 ≠ 0  ⊢ A * a ^ 2 + 2 * B * a * 0 + C * 0 ^ 2 < 0 -/ nlinarith
    --> hb : ¬b = 0
    · have := mul_pos hD (sq_pos_of_ne_zero hb); /-> this : 0 < (A * C - B ^ 2) * b ^ 2 -/ nlinarith [sq_nonneg (A * a + B * b)]
  linarith [neg A0 n2]

end TB
end

/-! ## The Gaussian Poincaré inequality, and the gap that a rough supersolution gives -/
noncomputable section
namespace TB
open Filter Topology Set Real
open scoped ContDiff
variable {P : Par} {g S : X → ℝ}

def rot (θ : ℝ) (z : X × X) : X × X := (cos θ • z.1 + sin θ • z.2, -sin θ • z.1 + cos θ • z.2)

lemma rot_mp {θ : ℝ} (h : 0 ≤ cos θ) : MeasurePreserving (rot θ) (volume.prod volume) (volume.prod volume) := by
  have a (c : ℝ) : MeasurePreserving (fun z : X × X => (z.1, z.2 + c • z.1)) (volume.prod volume) (volume.prod volume) :=
    (MeasurePreserving.id volume).skew_product (g := fun (x y : X) => y + c • x) (by fun_prop)
      (.of_forall fun x => map_add_right_eq_self _ _)
  have b := Measure.measurePreserving_swap.comp ((a (sin θ / (1 + cos θ))).comp Measure.measurePreserving_swap)
  --> b : MeasurePreserving (Prod.swap ∘ (fun z => (z.1, z.2 + (sin θ / (1 + cos θ)) • z.1)) ∘ Prod.swap) (volume.prod volume) (volume.prod volume)
  have h1 : sin θ / (1 + cos θ) * (1 + cos θ) = sin θ := by field_simp
  have h2 : sin θ / (1 + cos θ) * sin θ = 1 - cos θ := by field_simp; /-> ⊢ sin θ ^ 2 = (1 + cos θ) * (1 - cos θ) -/ linarith [sin_sq_add_cos_sq θ]
  generalize sin θ / (1 + cos θ) = t at *
  --> t : ℝ
  --> b : MeasurePreserving (Prod.swap ∘ (fun z => (z.1, z.2 + t • z.1)) ∘ Prod.swap) (volume.prod volume) (volume.prod volume)
  --> h1 : t * (1 + cos θ) = sin θ;  h2 : t * sin θ = 1 - cos θ
  convert b.comp ((a (-sin θ)).comp b) using 1
  --> ⊢ rot θ = (Prod.swap ∘ (fun z => (z.1, z.2 + t • z.1)) ∘ Prod.swap) ∘ (fun z => (z.1, z.2 + -sin θ • z.1)) ∘ Prod.swap ∘ (fun z => (z.1, z.2 + t • z.1)) ∘ Prod.swap
  funext z
  --> z : X × X  ⊢ rot θ z = (… ∘ …) z
  simp only [rot, Function.comp, Prod.swap, Prod.mk.injEq]
  --> ⊢ cos θ • z.1 + sin θ • z.2 = z.1 + t • z.2 + t • (z.2 + -sin θ • (z.1 + t • z.2)) ∧ -sin θ • z.1 + cos θ • z.2 = z.2 + -sin θ • (z.1 + t • z.2)
  constructor
  --> ⊢ cos θ • z.1 + sin θ • z.2 = z.1 + t • z.2 + t • (z.2 + -sin θ • (z.1 + t • z.2))
  · linear_combination (norm := module) h2 • z.1 + (t * h2 - h1) • z.2
  --> ⊢ -sin θ • z.1 + cos θ • z.2 = z.2 + -sin θ • (z.1 + t • z.2)
  · linear_combination (norm := module) h2 • z.2

lemma path_bound (hg : ContDiff ℝ ∞ g) (z : X × X) :
    (g z.2 - g z.1) ^ 2 ≤ π / 2 * ∫ θ in Ioc 0 (π / 2), fderiv ℝ g (rot θ z).1 (rot θ z).2 ^ 2 := by
  have cg := hg.continuous_fderiv (by simp)
  --> cg : Continuous (fderiv ℝ g)
  let d (θ : ℝ) := fderiv ℝ g (rot θ z).1 (rot θ z).2
  have cd : Continuous d := by simp only [d, rot]; /-> ⊢ Continuous fun θ => (fderiv ℝ g (cos θ • z.1 + sin θ • z.2)) (-sin θ • z.1 + cos θ • z.2) -/ fun_prop
  obtain ⟨m, hm⟩ : ∃ m, g z.2 - g z.1 = m * (π / 2) := ⟨(g z.2 - g z.1) / (π / 2), by field_simp⟩
  have hd (θ : ℝ) : HasDerivAt (fun θ => g (rot θ z).1) (d θ) θ :=
    (hg.differentiable (by simp) _).hasFDerivAt.comp_hasDerivAt θ
      (((hasDerivAt_cos θ).smul_const z.1).add ((hasDerivAt_sin θ).smul_const z.2))
  have c1 : Continuous fun θ => 2 * m * d θ - m ^ 2 * 1 := by fun_prop
  have h1 := intervalIntegral.integral_eq_sub_of_hasDerivAt (a := 0) (b := π / 2)
    (fun θ _ => ((hd θ).const_mul (2 * m)).fun_sub ((hasDerivAt_id' θ).const_mul (m ^ 2))) (c1.intervalIntegrable _ _)
  --> h1 : ∫ (y : ℝ) in 0..π / 2, 2 * m * d y - m ^ 2 * 1 = 2 * m * g (rot (π / 2) z).1 - m ^ 2 * (π / 2) - (2 * m * g (rot 0 z).1 - m ^ 2 * 0)
  have h2 := intervalIntegral.integral_mono_on (μ := volume) (g := fun θ => d θ ^ 2) pi_div_two_pos.le (c1.intervalIntegrable _ _)
    ((cd.pow 2).intervalIntegrable _ _) fun θ _ => by nlinarith [sq_nonneg (d θ - m)]
  --> h2 : ∫ (u : ℝ) in 0..π / 2, 2 * m * d u - m ^ 2 * 1 ≤ ∫ (u : ℝ) in 0..π / 2, d u ^ 2
  have e0 : (rot 0 z).1 = z.1 := by simp [rot]
  have e1 : (rot (π / 2) z).1 = z.2 := by simp [rot]
  rw [h1, e0, e1, intervalIntegral.integral_of_le pi_div_two_pos.le] at h2
  --> h2 : 2 * m * g z.2 - m ^ 2 * (π / 2) - (2 * m * g z.1 - m ^ 2 * 0) ≤ ∫ (x : ℝ) in Ioc 0 (π / 2), d x ^ 2 ∂volume
  refine le_trans (le_of_eq ?_) (mul_le_mul_of_nonneg_left h2 pi_div_two_pos.le)
  --> ⊢ (g z.2 - g z.1) ^ 2 = π / 2 * (2 * m * g z.2 - m ^ 2 * (π / 2) - (2 * m * g z.1 - m ^ 2 * 0))
  rw [eq_add_of_sub_eq hm]; /-> ⊢ (m * (π / 2) + g z.1 - g z.1) ^ 2 = π / 2 * (2 * m * (m * (π / 2) + g z.1) - m ^ 2 * (π / 2) - (2 * m * g z.1 - m ^ 2 * 0)) -/ ring

set_option maxHeartbeats 1000000 in
lemma poincare (hP : P.Ok) (B : X →L[ℝ] X →L[ℝ] ℝ) (sy : ∀ x y, B x y = B y x) {c γ : ℝ} (hc : 0 < c) (hγ : 0 < γ)
    (co : ∀ x, c * ‖x‖ ^ 2 ≤ B x x)
    (hB : ∀ (l : X →L[ℝ] ℝ) v, γ * l v ^ 2 ≤ (∑ i, P.k i * (l (dir i) * l (dir i))) * B v v)
    (hg : Test g) (h0 : ∫ p, g p * exp (-B p p) = 0) :
    1.6 * γ * ∫ p, g p * g p * exp (-B p p) ≤ ∫ p, Gam P g g p * exp (-B p p) := by
  obtain ⟨ρ, hρ⟩ : ∃ ρ : X → ℝ, ρ = fun p => exp (-B p p) := ⟨_, rfl⟩
  have eρ (p) : exp (-B p p) = ρ p := by rw [hρ]
  simp only [eρ] at h0 ⊢
  --> h0 : ∫ (p : X), g p * ρ p = 0  ⊢ 1.6 * γ * ∫ (p : X), g p * g p * ρ p ≤ ∫ (p : X), Gam P g g p * ρ p
  have cρ : Continuous ρ := by rw [hρ]; /-> ⊢ Continuous fun p => rexp (-(B p) p) -/ fun_prop
  have pρ (p) : 0 < ρ p := eρ p ▸ exp_pos _
  have I (n : ℕ) (f : X → ℝ) (cf : Continuous f) (C : ℝ) (h : ∀ p, ‖f p‖ ≤ C * ‖p‖ ^ n) : Integrable fun p => f p * ρ p := by
    have : Integrable fun p : X => ‖p‖ ^ n * exp (-c * ‖p‖ ^ 2) := by
      rw [integrable_fun_norm_addHaar volume (f := fun r => r ^ n * exp (-c * r ^ 2))]
      --> ⊢ IntegrableOn (fun y => y ^ (Module.finrank ℝ X - 1) • (y ^ n * rexp (-c * y ^ 2))) (Ioi 0) volume
      simp only [smul_eq_mul, ← mul_assoc, ← pow_add]
      --> ⊢ IntegrableOn (fun y => y ^ (Module.finrank ℝ X - 1 + n) * rexp (-c * y ^ 2)) (Ioi 0) volume
      generalize _ + n = k
      --> k : ℕ  ⊢ IntegrableOn (fun y => y ^ k * rexp (-c * y ^ 2)) (Ioi 0) volume
      simpa using integrableOn_rpow_mul_exp_neg_mul_sq hc (s := k) (by linarith [k.cast_nonneg (α := ℝ)])
    refine (this.const_mul C).mono' (cf.mul cρ).aestronglyMeasurable (.of_forall fun p => ?_)
    --> p : X  ⊢ ‖f p * ρ p‖ ≤ C * (‖p‖ ^ n * rexp (-c * ‖p‖ ^ 2))
    rw [norm_mul, norm_of_nonneg (pρ p).le, ← mul_assoc, ← eρ]
    --> ⊢ ‖f p‖ * rexp (-(B p) p) ≤ C * ‖p‖ ^ n * rexp (-c * ‖p‖ ^ 2)
    exact mul_le_mul (h p) (exp_le_exp.2 (by linarith [co p])) (exp_pos _).le ((norm_nonneg _).trans (h p))
  have I0 : Integrable ρ := by simpa using I 0 (fun _ => 1) continuous_const 1 (by simp)
  have Z0 : 0 < ∫ p, ρ p := by subst hρ; exact integral_exp_pos I0
  have mom (l : X →L[ℝ] ℝ) : ∫ y, l y ^ 2 * ρ y ≤ (∑ i, P.k i * (l (dir i) * l (dir i))) * ((∫ p, ρ p) / (2 * γ)) := by
    obtain ⟨v, rfl⟩ : ∃ v, B v = l := by
      refine (LinearMap.injective_iff_surjective_of_finrank_eq_finrank (f := B.toLinearMap) ?_).1 ?_ l
      --> ⊢ Module.finrank ℝ X = Module.finrank ℝ (X →L[ℝ] ℝ)
      · rw [← LinearMap.toContinuousLinearMap.finrank_eq]; /-> ⊢ Module.finrank ℝ X = Module.finrank ℝ (X →ₗ[ℝ] ℝ) -/ simp
      --> ⊢ Function.Injective ⇑↑B
      · refine (injective_iff_map_eq_zero _).2 fun x (hx : B x = 0) => ?_
        --> x : X;  hx : B x = 0  ⊢ x = 0
        have := co x
        --> this : c * ‖x‖ ^ 2 ≤ (B x) x
        rw [hx] at this
        --> this : c * ‖x‖ ^ 2 ≤ 0 x
        by_contra h; /-> h : ¬x = 0  ⊢ False -/ exact this.not_gt (mul_pos hc (by positivity))
    --> ⊢ ∫ (y : X), (B v) y ^ 2 * ρ y ≤ (∑ i, P.k i * ((B v) (dir i) * (B v) (dir i))) * ((∫ (p : X), ρ p) / (2 * γ))
    have d (y) : HasFDerivAt (fun p => exp (-B p p)) _ y := (B.hasFDerivAt.clm_apply (hasFDerivAt_id y)).neg.exp
    --> d : ∀ (y : X), HasFDerivAt (fun p => rexp (-(B p) p)) (rexp ((-fun y => (B y) (id y)) y) • -(B y ∘SL ContinuousLinearMap.id ℝ X + B.flip (id y))) y
    rw [← hρ] at d
    --> d : ∀ (y : X), HasFDerivAt ρ … y
    have e (y) : B v y * fderiv ℝ ρ y v = -2 * (B v y ^ 2 * ρ y) := by rw [(d y).fderiv]; simp [eρ, sy y v]; /-> ⊢ (B v) y * (-(ρ y * (B v) y) + -(ρ y * (B v) y)) = -(2 * ((B v) y ^ 2 * ρ y)) -/ ring
    have := integral_mul_fderiv_eq_neg_fderiv_mul_of_integrable (μ := volume) (f := B v) (g := ρ) (v := v)
      (by simpa using I0.const_mul _)
      (by simp only [e]; /-> ⊢ Integrable (fun x => -2 * ((B v) x ^ 2 * ρ x)) volume -/ exact (I 2 _ (by fun_prop) (‖B v‖ ^ 2) fun p => by rw [norm_pow, ← mul_pow]; gcongr; exact (B v).le_opNorm p).const_mul _)
      (I 1 _ (B v).continuous ‖B v‖ fun p => by simpa using (B v).le_opNorm p)
      (fun _ _ => (B v).differentiableAt) (fun y _ => (d y).differentiableAt)
    --> this : ∫ (x : X), (B v) x * (fderiv ℝ ρ x) v = -∫ (x : X), (fderiv ℝ (⇑(B v)) x) v * ρ x
    simp only [e, ContinuousLinearMap.fderiv, integral_const_mul] at this
    --> this : -2 * ∫ (a : X), (B v) a ^ 2 * ρ a = -((B v) v * ∫ (a : X), ρ a)
    have k : γ * B v v ≤ ∑ i, P.k i * (B v (dir i) * B v (dir i)) := by
      rcases le_or_gt (B v v) 0 with h | h
      --> h : (B v) v ≤ 0
      · exact (mul_nonpos_of_nonneg_of_nonpos hγ.le h).trans (Finset.sum_nonneg fun i _ => mul_nonneg (hP.k i).le (mul_self_nonneg _))
      --> h : 0 < (B v) v
      · exact le_of_mul_le_mul_right (by linarith [hB (B v) v]) h
    refine le_trans (le_of_eq ?_) (mul_le_mul_of_nonneg_right k (by positivity))
    --> ⊢ ∫ (y : X), (B v) y ^ 2 * ρ y = γ * (B v) v * ((∫ (p : X), ρ p) / (2 * γ))
    rw [← mul_div_assoc, eq_div_iff (by positivity)]; /-> ⊢ (∫ (y : X), (B v) y ^ 2 * ρ y) * (2 * γ) = γ * (B v) v * ∫ (p : X), ρ p -/ linear_combination (-γ) * this
  have cg := hg.1.continuous_fderiv (by simp)
  --> cg : Continuous (fderiv ℝ g)
  let H (z : X × X) := ρ z.1 * (fderiv ℝ g z.1 z.2 ^ 2 * ρ z.2)
  have cH : Continuous H := by fun_prop
  have pH (z) : 0 ≤ H z := mul_nonneg (pρ _).le (mul_nonneg (sq_nonneg _) (pρ _).le)
  have IH : Integrable H (volume.prod volume) := by
    obtain ⟨C, hC⟩ := (hg.2.fderiv ℝ).exists_bound_of_continuous cg
    --> C : ℝ;  hC : ∀ (x : X), ‖fderiv ℝ g x‖ ≤ C
    refine (I0.mul_prod (I 2 (fun p => (C * ‖p‖) ^ 2) (by fun_prop) (C ^ 2) (by simp [mul_pow]))).mono'
      cH.aestronglyMeasurable (.of_forall fun z => ?_)
    --> z : X × X  ⊢ ‖H z‖ ≤ ρ z.1 * ((C * ‖z.2‖) ^ 2 * ρ z.2)
    rw [norm_of_nonneg (pH z)]
    --> ⊢ H z ≤ ρ z.1 * ((C * ‖z.2‖) ^ 2 * ρ z.2)
    refine mul_le_mul_of_nonneg_left (mul_le_mul_of_nonneg_right ?_ (pρ _).le) (pρ _).le
    --> ⊢ (fderiv ℝ g z.1) z.2 ^ 2 ≤ (C * ‖z.2‖) ^ 2
    rw [← sq_abs]; /-> ⊢ |(fderiv ℝ g z.1) z.2| ^ 2 ≤ (C * ‖z.2‖) ^ 2 -/ exact pow_le_pow_left₀ (abs_nonneg _) ((fderiv ℝ g z.1).le_of_opNorm_le (hC _) _) 2
  have Ig {g} (hg : Test g) : Integrable fun p => g p * ρ p := (hg.1.continuous.mul cρ).integrable_of_hasCompactSupport hg.2.mul_right
  have H1 : ∫ z, H z ∂volume.prod volume ≤ (∫ p, Gam P g g p * ρ p) * ((∫ p, ρ p) / (2 * γ)) := by
    have : Integrable fun p => Gam P g g p * ρ p := by
      simp only [Gam, Finset.sum_mul, mul_assoc (P.k _)]
      --> ⊢ Integrable (fun p => ∑ x, P.k x * (pd x g p * pd x g p * ρ p)) volume
      exact integrable_finsetSum _ fun i _ => (Ig ((hg.pd i).mul (hg.pd i))).const_mul _
    rw [integral_prod _ IH, ← integral_mul_const]
    --> ⊢ ∫ (x : X) (y : X), H (x, y) ≤ ∫ (a : X), Gam P g g a * ρ a * ((∫ (p : X), ρ p) / (2 * γ))
    refine integral_mono IH.integral_prod_left (this.mul_const _) fun x => ?_
    --> x : X  ⊢ ∫ (y : X), H (x, y) ≤ Gam P g g x * ρ x * ((∫ (p : X), ρ p) / (2 * γ))
    simp only [H, integral_const_mul]
    --> ⊢ ρ x * ∫ (a : X), (fderiv ℝ g x) a ^ 2 * ρ a ≤ Gam P g g x * ρ x * ((∫ (p : X), ρ p) / (2 * γ))
    exact (mul_le_mul_of_nonneg_left (mom _) (pρ x).le).trans_eq (by simp only [Gam, pd]; /-> ⊢ ρ x * ((∑ i, P.k i * ((fderiv ℝ g x) (dir i) * (fderiv ℝ g x) (dir i))) * ((∫ (p : X), ρ p) / (2 * γ))) = (∑ i, P.k i * ((fderiv ℝ g x) (dir i) * (fderiv ℝ g x) (dir i))) * ρ x * ((∫ (p : X), ρ p) / (2 * γ)) -/ ring)
  have R : ∀ᵐ θ ∂volume.restrict (Ioc 0 (π / 2)), Integrable (fun z => H (rot θ z)) (volume.prod volume) ∧
      ∫ z, H (rot θ z) ∂volume.prod volume = ∫ z, H z ∂volume.prod volume := by
    filter_upwards [ae_restrict_mem measurableSet_Ioc] with θ h
    --> θ : ℝ;  h : θ ∈ Ioc 0 (π / 2)
    have m := rot_mp (cos_nonneg_of_mem_Icc ⟨by linarith [h.1, pi_pos], h.2⟩)
    --> m : MeasurePreserving (rot θ) (volume.prod volume) (volume.prod volume)
    exact ⟨m.integrable_comp_of_integrable IH, by rw [← integral_map m.aemeasurable cH.aestronglyMeasurable, m.map_eq]⟩
  have IR : Integrable (Function.uncurry fun θ z => H (rot θ z)) ((volume.restrict (Ioc 0 (π / 2))).prod (volume.prod volume)) := by
    have : Continuous (Function.uncurry fun θ z => H (rot θ z)) := cH.comp (f := fun w : ℝ × X × X => rot w.1 w.2) (by unfold rot; /-> ⊢ Continuous fun w => (cos w.1 • w.2.1 + sin w.1 • w.2.2, -sin w.1 • w.2.1 + cos w.1 • w.2.2) -/ fun_prop)
    refine (integrable_prod_iff this.aestronglyMeasurable).2 ⟨R.mono fun _ h => h.1, ?_⟩
    --> ⊢ Integrable (fun x => ∫ (y : X × X), ‖Function.uncurry (fun θ z => H (rot θ z)) (x, y)‖ ∂volume.prod volume) (volume.restrict (Ioc 0 (π / 2)))
    simp only [Function.uncurry, norm_of_nonneg (pH _)]
    --> ⊢ Integrable (fun x => ∫ (y : X × X), H (rot x y) ∂volume.prod volume) (volume.restrict (Ioc 0 (π / 2)))
    exact (integrable_const _).congr (R.mono fun _ h => h.2.symm)
  have A1 := I0.mul_prod (Ig (hg.mul hg))
  --> A1 : Integrable (fun z => ρ z.1 * (g z.2 * g z.2 * ρ z.2)) (volume.prod volume)
  have A2 := (Ig (hg.mul hg)).mul_prod I0
  --> A2 : Integrable (fun z => g z.1 * g z.1 * ρ z.1 * ρ z.2) (volume.prod volume)
  have A3 := ((Ig hg).mul_prod (Ig hg)).const_mul 2
  --> A3 : Integrable (fun x => 2 * (g x.1 * ρ x.1 * (g x.2 * ρ x.2))) (volume.prod volume)
  have H2 := integral_mono ((A1.add A2).sub A3) (IR.integral_prod_right.const_mul (π / 2)) fun z => by
    --> z : X × X
    --> ⊢ (((fun z => ρ z.1 * (g z.2 * g z.2 * ρ z.2)) + fun z => g z.1 * g z.1 * ρ z.1 * ρ z.2) - fun x => 2 * (g x.1 * ρ x.1 * (g x.2 * ρ x.2))) z ≤ π / 2 * ∫ (x : ℝ) in Ioc 0 (π / 2), Function.uncurry (fun θ z => H (rot θ z)) (x, z)
    have e (θ) : H (rot θ z) = ρ z.1 * ρ z.2 * fderiv ℝ g (rot θ z).1 (rot θ z).2 ^ 2 := by
      have : ρ z.1 * ρ z.2 = ρ (rot θ z).1 * ρ (rot θ z).2 := by
        simp only [← eρ, ← exp_add, rot, map_add, map_smul, ContinuousLinearMap.add_apply, ContinuousLinearMap.smul_apply, smul_eq_mul]
        --> ⊢ rexp (-(B z.1) z.1 + -(B z.2) z.2) = rexp (-(cos θ * (cos θ * (B z.1) z.1 + sin θ * (B z.2) z.1) + sin θ * (cos θ * (B z.1) z.2 + sin θ * (B z.2) z.2)) + -(-sin θ * (-sin θ * (B z.1) z.1 + cos θ * (B z.2) z.1) + cos θ * (-sin θ * (B z.1) z.2 + cos θ * (B z.2) z.2)))
        congr 1; /-> ⊢ -(B z.1) z.1 + -(B z.2) z.2 = … + … -/ linear_combination (B z.1 z.1 + B z.2 z.2) * sin_sq_add_cos_sq θ
      rw [this]; simp only [H]; /-> ⊢ ρ (rot θ z).1 * (… * ρ (rot θ z).2) = ρ (rot θ z).1 * ρ (rot θ z).2 * (fderiv ℝ g (rot θ z).1) (rot θ z).2 ^ 2 -/ ring
    simp only [Pi.sub_apply, Pi.add_apply, Function.uncurry, e, integral_const_mul]
    --> ⊢ ρ z.1 * (g z.2 * g z.2 * ρ z.2) + g z.1 * g z.1 * ρ z.1 * ρ z.2 - 2 * (g z.1 * ρ z.1 * (g z.2 * ρ z.2)) ≤ π / 2 * (ρ z.1 * ρ z.2 * ∫ (a : ℝ) in Ioc 0 (π / 2), (fderiv ℝ g (rot a z).1) (rot a z).2 ^ 2)
    linarith [mul_le_mul_of_nonneg_left (path_bound hg.1 z) (mul_pos (pρ z.1) (pρ z.2)).le]
  --> H2 : ∫ (x : X × X), (((fun z => ρ z.1 * (g z.2 * g z.2 * ρ z.2)) + fun z => g z.1 * g z.1 * ρ z.1 * ρ z.2) - fun x => 2 * (g x.1 * ρ x.1 * (g x.2 * ρ x.2))) x ∂volume.prod volume ≤ ∫ (x : X × X), π / 2 * ∫ (x_1 : ℝ) in Ioc 0 (π / 2), Function.uncurry (fun θ z => H (rot θ z)) (x_1, x) ∂volume.prod volume
  rw [integral_sub' (A1.add A2) A3, integral_add' A1 A2, integral_const_mul, integral_const_mul,
    integral_prod_mul ρ fun p => g p * g p * ρ p, integral_prod_mul (fun p => g p * g p * ρ p) ρ,
    integral_prod_mul (fun p => g p * ρ p) fun p => g p * ρ p, h0] at H2
  --> H2 : (∫ (x : X), ρ x ∂volume) * ∫ (y : X), g y * g y * ρ y ∂volume + (∫ (x : X), g x * g x * ρ x ∂volume) * ∫ (y : X), ρ y ∂volume - 2 * (0 * 0) ≤ π / 2 * ∫ (a : X × X), ∫ (x : ℝ) in Ioc 0 (π / 2), Function.uncurry (fun θ z => H (rot θ z)) (x, a) ∂volume.prod volume
  simp only [Function.uncurry] at H2
  --> H2 : … + (∫ (y : X), g y * g y * ρ y ∂volume) * ∫ (x : X), ρ x ∂volume - 2 * (0 * 0) ≤ π / 2 * ∫ (a : X × X), ∫ (x : ℝ) in Ioc 0 (π / 2), H (rot x a) ∂volume.prod volume
  rw [← integral_integral_swap IR, integral_congr_ae (R.mono fun _ h => h.2), setIntegral_const,
    volume_real_Ioc_of_le pi_div_two_pos.le, smul_eq_mul] at H2
  --> H2 : … ≤ π / 2 * ((π / 2 - 0) * ∫ (z : X × X), H z ∂volume.prod volume)
  have H0 : 0 ≤ ∫ z, H z ∂volume.prod volume := integral_nonneg pH
  have pp : π ^ 2 ≤ 10 := by nlinarith only [pi_lt_d2, pi_pos]
  rw [← mul_div_assoc, le_div_iff₀ (by positivity)] at H1
  --> H1 : (∫ (z : X × X), H z ∂volume.prod volume) * (2 * γ) ≤ (∫ (p : X), Gam P g g p * ρ p) * ∫ (p : X), ρ p
  refine le_of_mul_le_mul_right ?_ Z0
  --> ⊢ (1.6 * γ * ∫ (p : X), g p * g p * ρ p) * ∫ (p : X), ρ p ≤ (∫ (p : X), Gam P g g p * ρ p) * ∫ (p : X), ρ p
  linarith only [H1, mul_le_mul_of_nonneg_left H2 hγ.le, mul_le_mul_of_nonneg_left pp (mul_nonneg hγ.le H0)]

/-- The local energy of `exp (-S)`. -/
def Loc (P : Par) (S : X → ℝ) (p : X) : ℝ := Pot P p + Lap P S p - Gam P S S p

lemma ground (P : Par) (hS : Sm S) {u : X → ℝ} (hu : TO u) : Qf P u = (∫ p, u p * u p * Loc P S p) +
    ∫ p, Gam P (fun p => u p * exp (S p)) (fun p => u p * exp (S p)) p * (exp (-S p) * exp (-S p)) := by
  have h := Qf_mul (P := P) (f := fun p => exp (-S p)) (hu.mul (g := fun p => exp (S p)) fun p hp => (hS p hp).exp) fun p hp => (hS p hp).neg.exp
  --> h : (Qf P fun p => u p * rexp (S p) * rexp (-S p)) = (∫ (p : X), u p * rexp (S p) * (u p * rexp (S p)) * (rexp (-S p) * Op P (fun p => rexp (-S p)) p)) + ∫ (p : X), Gam P (fun p => u p * rexp (S p)) (fun p => u p * rexp (S p)) p * (rexp (-S p) * rexp (-S p))
  have e : (fun p => u p * exp (S p) * exp (-S p)) = u := by ext; /-> x✝ : X  ⊢ u x✝ * rexp (S x✝) * rexp (-S x✝) = u x✝ -/ simp [exp_neg]
  rw [e] at h
  --> h : Qf P u = (∫ (p : X), u p * rexp (S p) * (u p * rexp (S p)) * (rexp (-S p) * Op P (fun p => rexp (-S p)) p)) + ∫ (p : X), Gam P (fun p => u p * rexp (S p)) (fun p => u p * rexp (S p)) p * (rexp (-S p) * rexp (-S p))
  rw [h]; congr 1
  --> ⊢ ∫ (p : X), u p * rexp (S p) * (u p * rexp (S p)) * (rexp (-S p) * Op P (fun p => rexp (-S p)) p) = ∫ (p : X), u p * u p * Loc P S p
  refine int_congr fun p hp => ?_
  --> p : X;  hp : p ∈ Om
  --> ⊢ u p * rexp (S p) * (u p * rexp (S p)) * (rexp (-S p) * Op P (fun p => rexp (-S p)) p) = u p * u p * Loc P S p
  have d (x : ℝ) : HasDerivAt (fun x => exp (-x)) (-exp (-x)) x := by simpa using (hasDerivAt_neg' x).exp
  have : D2 univ (fun x => exp (-x)) (fun x => -exp (-x)) (fun x => - -exp (-x)) := fun x _ => ⟨by fun_prop, d x, (d x).neg⟩
  rw [Op, Lap_comp this hS (by simp) hp, Loc, exp_neg]; field_simp; /-> ⊢ u p ^ 2 * (Pot P p - (-Lap P S p + Gam P S S p)) = u p ^ 2 * (Pot P p + Lap P S p - Gam P S S p) -/ ring

lemma barta (hP : P.Ok) (hS : Sm S) (h : ∀ p ∈ Om, 0 ≤ Loc P S p) : Stable P :=
  stable_of hP fun u hu => by
    --> ⊢ 0 ≤ Qf P u
    rw [ground P hS hu]
    --> ⊢ 0 ≤ (∫ (p : X), u p * u p * Loc P S p) + ∫ (p : X), Gam P (fun p => u p * rexp (S p)) (fun p => u p * rexp (S p)) p * (rexp (-S p) * rexp (-S p))
    exact add_nonneg (integral_nonneg_of_ae (ae_Om.mono fun p hp => mul_nonneg (mul_self_nonneg _) (h p hp)))
      (integral_nonneg fun p => mul_nonneg (Gam_nonneg hP _ _) (mul_self_nonneg _))

/-- Hardy's inequality bounds from below what a heavier third particle gains. -/
lemma Nice.heavier {f : X → ℝ} {k : ℝ} (hP : P.Ok) (hf : Nice P f) (hk : k ≤ P.k3) (hi : Integrable fun p => f p * f p * (1 / (r13 p * r23 p)))
    (h : ∫ p, f p * Op P f p < (P.k3 - k) / 4 * ∫ p, f p * f p * (1 / (r13 p * r23 p))) : ¬Stable ⟨P.k1, k, P.Z⟩ := fun hs => by
  --> ⊢ False
  obtain ⟨v, h1, h2, -, -, h3⟩ := hf.approx hP
  --> v : ℕ → X → ℝ;  h1 : ∀ (n : ℕ), TO (v n)
  --> h2 : Tendsto (fun n => Qf P (v n)) atTop (𝓝 (∫ (p : X), f p * Op P f p))
  --> h3 : ∀ (g : X → ℝ), Integrable (fun p => f p * f p * g p) volume → Tendsto (fun n => ∫ (p : X), v n p * v n p * g p) atTop (𝓝 (∫ (p : X), f p * f p * g p))
  refine h.not_ge (le_of_tendsto_of_tendsto' ((h3 _ hi).const_mul _) h2 fun n => ?_)
  --> n : ℕ  ⊢ (P.k3 - k) / 4 * ∫ (p : X), v n p * v n p * (1 / (r13 p * r23 p)) ≤ Qf P (v n)
  have d : D2 (Ioi 0) log (fun x => x⁻¹) fun x => -(x ^ 2)⁻¹ := fun x (h : 0 < x) => ⟨contDiffAt_log.2 h.ne', hasDerivAt_log h.ne', hasDerivAt_inv h.ne'⟩
  have j (P) := (((jet13 P).comp d fun _ h => h.2.1).add ((jet23 P).comp d fun _ h => h.2.2)).smul (1 / 4)
  --> j : ∀ (P : Par), Jet P (fun p => 1 / 4 * (log (r13 p) + log (r23 p))) (fun p => (1 / 4) • ((r13 p)⁻¹ • (0, 1, 0) + (r23 p)⁻¹ • (0, 0, 1))) fun p => 1 / 4 * ((r13 p)⁻¹ * (2 * (P.k1 + P.k3) / r13 p) + -(r13 p ^ 2)⁻¹ * met P (r12 p) (r13 p) (r23 p) (0, 1, 0) (0, 1, 0) + ((r23 p)⁻¹ * (2 * (1 - P.k1 + P.k3) / r23 p) + -(r23 p ^ 2)⁻¹ * met P (r12 p) (r13 p) (r23 p) (0, 0, 1) (0, 0, 1)))
  obtain ⟨S, hS, e⟩ : ∃ S, Sm S ∧ ∀ p ∈ Om, Loc P S p = Loc ⟨P.k1, k, P.Z⟩ S p + (P.k3 - k) / 4 * (1 / (r13 p * r23 p)) +
      (P.k3 - k) * ((2 * (r13 p - r23 p) ^ 2 + r12 p ^ 2) / (4 * r13 p * r23 p) ^ 2) := ⟨_, (j P).sm, fun p hp => by
    --> p : X;  hp : p ∈ Om
    --> ⊢ Loc P (fun p => 1 / 4 * (log (r13 p) + log (r23 p))) p = Loc { k1 := P.k1, k3 := k, Z := P.Z } (fun p => 1 / 4 * (log (r13 p) + log (r23 p))) p + (P.k3 - k) / 4 * (1 / (r13 p * r23 p)) + (P.k3 - k) * ((2 * (r13 p - r23 p) ^ 2 + r12 p ^ 2) / (4 * r13 p * r23 p) ^ 2)
    rw [Loc, Loc, (j _).lap p hp, (j _).lap p hp, (j _).gam (j _) hp, (j _).gam (j _) hp]
    obtain ⟨_, _, _⟩ := hp
    --> left✝¹ : 0 < r12 p;  left✝ : 0 < r13 p;  right✝ : 0 < r23 p  ⊢ (long)
    simp only [Pot, met, Prod.smul_mk, Prod.mk_add_mk, smul_eq_mul]; field_simp; ring⟩
  have hu := h1 n
  --> hu : TO (v n)
  have uu := hu.mul hu.sm
  --> uu : TO fun p => v n p * v n p
  have sl (P) : Sm (Loc P S) := (smPot.add hS.lap).sub (hS.gam hS)
  have sn : Sm fun p => exp (-S p) := fun p hp => (hS p hp).neg.exp
  have hg := hu.mul (g := fun p => exp (S p)) fun p hp => (hS p hp).exp
  --> hg : TO fun p => v n p * rexp (S p)
  have A := (uu.mul (sl ⟨P.k1, k, P.Z⟩)).int
  --> A : Integrable (fun p => v n p * v n p * Loc { k1 := P.k1, k3 := k, Z := P.Z } S p) volume
  have B := ((uu.mul (sm_weight 1)).smul ((P.k3 - k) / 4)).int
  --> B : Integrable (fun p => (P.k3 - k) / 4 * (v n p * v n p * (1 / (r13 p * r23 p)))) volume
  have a := integral_mono_ae (A.fun_add B) (uu.mul (sl P)).int <| ae_Om.mono fun p hp => by
    --> p : X;  hp : p ∈ Om
    --> ⊢ (fun i => v n i * v n i * Loc { k1 := P.k1, k3 := k, Z := P.Z } S i + (P.k3 - k) / 4 * (v n i * v n i * (1 / (r13 i * r23 i)))) p ≤ (fun p => v n p * v n p * Loc P S p) p
    have := sub_nonneg.2 hk
    --> this : 0 ≤ P.k3 - k
    have : 0 ≤ v n p ^ 2 * ((P.k3 - k) * ((2 * (r13 p - r23 p) ^ 2 + r12 p ^ 2) / (4 * r13 p * r23 p) ^ 2)) := by positivity
    simp only [e p hp]; /-> ⊢ v n p * v n p * Loc { k1 := P.k1, k3 := k, Z := P.Z } S p + (P.k3 - k) / 4 * (v n p * v n p * (1 / (r13 p * r23 p))) ≤ v n p * v n p * (Loc { k1 := P.k1, k3 := k, Z := P.Z } S p + (P.k3 - k) / 4 * (1 / (r13 p * r23 p)) + (P.k3 - k) * ((2 * (r13 p - r23 p) ^ 2 + r12 p ^ 2) / (4 * r13 p * r23 p) ^ 2)) -/ linarith only [this]
  --> a : ∫ (x : X), v n x * v n x * Loc { k1 := P.k1, k3 := k, Z := P.Z } S x + (P.k3 - k) / 4 * (v n x * v n x * (1 / (r13 x * r23 x))) ≤ ∫ (x : X), v n x * v n x * Loc P S x
  have b := integral_mono ((hg.gam (P := ⟨P.k1, k, P.Z⟩) hg.sm).mul (sn.mul sn)).int ((hg.gam (P := P) hg.sm).mul (sn.mul sn)).int fun p =>
    mul_le_mul_of_nonneg_right (Finset.sum_le_sum fun ⟨i, _⟩ _ => mul_le_mul_of_nonneg_right (by fin_cases i <;> simp [Par.k, hk]) (mul_self_nonneg _)) (mul_self_nonneg _)
  --> b : ∫ (x : X), Gam { k1 := P.k1, k3 := k, Z := P.Z } (fun p => v n p * rexp (S p)) (fun p => v n p * rexp (S p)) x * (rexp (-S x) * rexp (-S x)) ≤ ∫ (x : X), Gam P (fun p => v n p * rexp (S p)) (fun p => v n p * rexp (S p)) x * (rexp (-S x) * rexp (-S x))
  rw [integral_add A B, integral_const_mul] at a
  --> a : (∫ (a : X), v n a * v n a * Loc { k1 := P.k1, k3 := k, Z := P.Z } S a) + (P.k3 - k) / 4 * ∫ (a : X), v n a * v n a * (1 / (r13 a * r23 a)) ≤ …
  linarith only [a, b, ground P hS hu, ground ⟨P.k1, k, P.Z⟩ hS hu, hs _ hu.test]

/-- The Gaussian's exponent: `γ` times the squared hyperradius, plus a square. -/
def quad (P : Par) (γ a b : ℝ) (p : X) : ℝ :=
  γ / (P.k1 * (1 - P.k1) + P.k3) * (P.k3 * r12 p ^ 2 + (1 - P.k1) * r13 p ^ 2 + P.k1 * r23 p ^ 2) +
    (a * (a + b) * r12 p ^ 2 + b * (a + b) * r23 p ^ 2 - a * b * r13 p ^ 2)

lemma hyper (hP : P.Ok) (l : X →L[ℝ] ℝ) (v : X) : l v ^ 2 ≤ (∑ i, P.k i * (l (dir i) * l (dir i))) * quad P 1 0 0 v := by
  obtain ⟨k1, k2, k3⟩ := id hP
  --> k1 : 0 < P.k1;  k2 : P.k1 < 1;  k3 : 0 < P.k3
  have k2 : 0 < 1 - P.k1 := by linarith
  obtain ⟨D, hD⟩ : ∃ D, D = P.k1 * (1 - P.k1) + P.k3 := ⟨_, rfl⟩
  have D0 : 0 < D := by rw [hD]; /-> ⊢ 0 < P.k1 * (1 - P.k1) + P.k3 -/ positivity
  let w (i : Ix) : ℝ := ![(1 - P.k1 + P.k3) * v.1 i.2 - (1 - P.k1) * v.2 i.2, -P.k3 * v.1 i.2 - P.k1 * v.2 i.2, v.2 i.2 - (1 - P.k1) * v.1 i.2] i.1 / D
  have e1 : v = ∑ i, (P.k i * w i) • dir i := by
    simp only [w, Par.k, dir, Fintype.sum_prod_type, Fin.sum_univ_three, Matrix.cons_val]
    ext j <;> fin_cases j <;> simp [ek] <;> field_simp <;> rw [hD] <;> ring
  have e2 : quad P 1 0 0 v = ∑ i, P.k i * (w i * w i) := by
    simp only [quad, ← hD, r12, r13, r23, nsq, PiLp.sub_apply, w, Par.k, Fintype.sum_prod_type, Fin.sum_univ_three, Matrix.cons_val]
    field_simp; rw [hD]; ring
  rw [e2]
  --> ⊢ l v ^ 2 ≤ (∑ i, P.k i * (l (dir i) * l (dir i))) * ∑ i, P.k i * (w i * w i)
  conv_lhs => rw [e1, map_sum]
  --> ⊢ (∑ x, l ((P.k x * w x) • dir x)) ^ 2 ≤ (∑ i, P.k i * (l (dir i) * l (dir i))) * ∑ i, P.k i * (w i * w i)
  exact Finset.sum_sq_le_sum_mul_sum_of_sq_le_mul _ (fun i _ => mul_nonneg (hP.k i).le (mul_self_nonneg _))
    (fun i _ => mul_nonneg (hP.k i).le (mul_self_nonneg _)) fun i _ => le_of_eq (by rw [map_smul, smul_eq_mul]; /-> i : Ix;  x✝ : i ∈ Finset.univ  ⊢ (P.k i * w i * l (dir i)) ^ 2 = P.k i * (l (dir i) * l (dir i)) * (P.k i * (w i * w i)) -/ ring)

lemma gap_of (hP : P.Ok) (hS : Sm S) {γ a b c : ℝ} (hγ : 0 < γ) (h1 : ∀ p ∈ Om, 2 * S p ≤ quad P γ a b p)
    (h2 : ∀ p ∈ Om, c / (r13 p * r23 p) ≤ Loc P S p + 1.6 * γ * exp (2 * S p - quad P γ a b p)) : Gap P c := by
  obtain ⟨k1, k2, k3⟩ := id hP
  --> k1 : 0 < P.k1;  k2 : P.k1 < 1;  k3 : 0 < P.k3
  have k2 : 0 < 1 - P.k1 := by linarith
  obtain ⟨D, hD⟩ : ∃ D, γ / (P.k1 * (1 - P.k1) + P.k3) = D := ⟨_, rfl⟩
  have D0 : 0 < D := by rw [← hD]; /-> ⊢ 0 < γ / (P.k1 * (1 - P.k1) + P.k3) -/ positivity
  obtain ⟨B, sy, hB⟩ : ∃ B : X →L[ℝ] X →L[ℝ] ℝ, (∀ x y, B x y = B y x) ∧ ∀ p, B p p = quad P γ a b p := by
    have k (L : X →L[ℝ] Space) : ∃ B : X →L[ℝ] X →L[ℝ] ℝ, ∀ x y, B x y = inner ℝ (L x) (L y) :=
      ⟨(innerSL ℝ : Space →L[ℝ] Space →L[ℝ] ℝ).bilinearComp L L, fun _ _ => rfl⟩
    choose F hF using k
    --> F : (X →L[ℝ] Space) → X →L[ℝ] X →L[ℝ] ℝ
    --> hF : ∀ (L : X →L[ℝ] Space) (x y : X), ((F L) x) y = inner ℝ (L x) (L y)
    refine ⟨(D * P.k3 + a * (a + b)) • F L12 + (D * (1 - P.k1) - a * b) • F L13 + (D * P.k1 + b * (a + b)) • F L23,
      fun x y => by simp [hF, real_inner_comm], fun p => ?_⟩
    --> p : X
    --> ⊢ (((D * P.k3 + a * (a + b)) • F L12 + (D * (1 - P.k1) - a * b) • F L13 + (D * P.k1 + b * (a + b)) • F L23) p) p = quad P γ a b p
    simp [hF, quad, hD, r12, r13, r23, L12, L13, L23]; /-> ⊢ (D * P.k3 + a * (a + b)) * ‖p.1‖ ^ 2 + (D * (1 - P.k1) - a * b) * ‖p.1 - p.2‖ ^ 2 + (D * P.k1 + b * (a + b)) * ‖p.2‖ ^ 2 = D * (P.k3 * ‖p.1‖ ^ 2 + (1 - P.k1) * ‖p.1 - p.2‖ ^ 2 + P.k1 * ‖p.2‖ ^ 2) + (a * (a + b) * ‖p.1‖ ^ 2 + b * (a + b) * ‖p.2‖ ^ 2 - a * b * ‖p.1 - p.2‖ ^ 2) -/ ring
  have low (p) : γ * quad P 1 0 0 p ≤ B p p := by
    have : B p p = γ * quad P 1 0 0 p + ‖a • p.1 + b • p.2‖ ^ 2 := by
      simp only [hB, quad, r12, r13, r23, nsq, PiLp.sub_apply, PiLp.add_apply, PiLp.smul_apply, smul_eq_mul]; ring
    rw [this]; /-> ⊢ γ * quad P 1 0 0 p ≤ γ * quad P 1 0 0 p + ‖a • p.1 + b • p.2‖ ^ 2 -/ simp
  have co (p : X) : D * min P.k3 P.k1 * ‖p‖ ^ 2 ≤ B p p := by
    have e : γ * quad P 1 0 0 p = D * (P.k3 * ‖p.1‖ ^ 2 + (1 - P.k1) * r13 p ^ 2 + P.k1 * ‖p.2‖ ^ 2) := by
      simp only [← hD, quad, r12, r23]; /-> ⊢ γ * (1 / (P.k1 * (1 - P.k1) + P.k3) * … + (0 * (0 + 0) * ‖p.1‖ ^ 2 + 0 * (0 + 0) * ‖p.2‖ ^ 2 - 0 * 0 * r13 p ^ 2)) = γ / (P.k1 * (1 - P.k1) + P.k3) * (P.k3 * ‖p.1‖ ^ 2 + (1 - P.k1) * r13 p ^ 2 + P.k1 * ‖p.2‖ ^ 2) -/ ring
    refine le_trans ?_ (low p)
    --> ⊢ D * min P.k3 P.k1 * ‖p‖ ^ 2 ≤ γ * quad P 1 0 0 p
    rw [e, mul_assoc, Prod.norm_def]; gcongr
    --> ⊢ min P.k3 P.k1 * max ‖p.1‖ ‖p.2‖ ^ 2 ≤ P.k3 * ‖p.1‖ ^ 2 + (1 - P.k1) * r13 p ^ 2 + P.k1 * ‖p.2‖ ^ 2
    rcases max_choice ‖p.1‖ ‖p.2‖ with h | h <;> rw [h] <;>
      nlinarith only [min_le_left P.k3 P.k1, min_le_right P.k3 P.k1, sq_nonneg ‖p.1‖, sq_nonneg ‖p.2‖, sq_nonneg (r13 p), k1, k2, k3]
  have sρ : Sm fun p => exp (-B p p) := fun p _ => by fun_prop
  have se : Sm fun p => exp (S p) := fun p hp => (hS p hp).exp
  have sn : Sm fun p => exp (-S p) := fun p hp => (hS p hp).neg.exp
  have sl : Sm (Loc P S) := (smPot.add hS.lap).sub (hS.gam hS)
  refine ⟨_, se.mul sρ, fun u hu h0 => ?_⟩
  --> u : X → ℝ;  hu : TO u;  h0 : ∫ (p : X), u p * (rexp (S p) * rexp (-(B p) p)) = 0
  --> ⊢ ∫ (p : X), u p * u p * (c / (r13 p * r23 p)) ≤ Qf P u
  have hg := hu.mul se
  --> hg : TO fun p => u p * rexp (S p)
  have po := poincare hP B sy (by positivity) hγ co (fun l v => by
    --> l : X →L[ℝ] ℝ;  v : X  ⊢ γ * l v ^ 2 ≤ (∑ i, P.k i * (l (dir i) * l (dir i))) * (B v) v
    have : 0 ≤ ∑ i, P.k i * (l (dir i) * l (dir i)) := Finset.sum_nonneg fun i _ => mul_nonneg (hP.k i).le (mul_self_nonneg _)
    linarith [mul_le_mul_of_nonneg_left (low v) this, mul_le_mul_of_nonneg_left (hyper hP l v) hγ.le]) hg.test (by simpa only [mul_assoc] using h0)
  --> po : 1.6 * γ * ∫ (p : X), u p * rexp (S p) * (u p * rexp (S p)) * rexp (-(B p) p) ≤ ∫ (p : X), Gam P (fun p => u p * rexp (S p)) (fun p => u p * rexp (S p)) p * rexp (-(B p) p)
  have m := integral_mono_ae ((hg.gam (P := P) hg.sm).mul sρ).int ((hg.gam (P := P) hg.sm).mul (sn.mul sn)).int <| ae_Om.mono fun p hp =>
    mul_le_mul_of_nonneg_left (by rw [← exp_add, exp_le_exp, hB]; linarith [h1 p hp]) (Gam_nonneg hP _ _)
  --> m : ∫ (x : X), Gam P (fun p => u p * rexp (S p)) (fun p => u p * rexp (S p)) x * rexp (-(B x) x) ≤ ∫ (x : X), Gam P (fun p => u p * rexp (S p)) (fun p => u p * rexp (S p)) x * (rexp (-S x) * rexp (-S x))
  rw [ground P hS hu]
  --> ⊢ … ≤ (∫ (p : X), u p * u p * Loc P S p) + ∫ (p : X), Gam P (fun p => u p * rexp (S p)) (fun p => u p * rexp (S p)) p * (rexp (-S p) * rexp (-S p))
  refine le_trans ?_ (add_le_add le_rfl (po.trans m))
  --> ⊢ … ≤ (∫ (p : X), u p * u p * Loc P S p) + 1.6 * γ * ∫ (p : X), u p * rexp (S p) * (u p * rexp (S p)) * rexp (-(B p) p)
  have A := ((hu.mul hu.sm).mul sl).int
  --> A : Integrable (fun p => u p * u p * Loc P S p) volume
  have C := (((hg.mul hg.sm).mul sρ).smul (1.6 * γ)).int
  --> C : Integrable (fun p => 1.6 * γ * (u p * rexp (S p) * (u p * rexp (S p)) * rexp (-(B p) p))) volume
  rw [← integral_const_mul, ← integral_add A C]
  --> ⊢ … ≤ ∫ (a : X), u a * u a * Loc P S a + 1.6 * γ * (u a * rexp (S a) * (u a * rexp (S a)) * rexp (-(B a) a))
  refine integral_mono_ae ((hu.mul hu.sm).mul (sm_weight c)).int (A.add C) (ae_Om.mono fun p hp => ?_)
  --> p : X;  hp : p ∈ Om  ⊢ (fun p => u p * u p * (c / (r13 p * r23 p))) p ≤ (fun a => …) p
  refine (mul_le_mul_of_nonneg_left (h2 p hp) (mul_self_nonneg _)).trans_eq ?_
  --> ⊢ u p * u p * (Loc P S p + 1.6 * γ * rexp (2 * S p - quad P γ a b p)) = …
  simp only [hB, two_mul, sub_eq_add_neg, exp_add]; /-> ⊢ u p * u p * (Loc P S p + 1.6 * γ * (rexp (S p) * rexp (S p) * rexp (-quad P γ a b p))) = u p * u p * Loc P S p + 1.6 * γ * (u p * rexp (S p) * (u p * rexp (S p)) * rexp (-quad P γ a b p)) -/ ring

end TB
end

/-! ## Removing the centre of mass -/
noncomputable section
namespace TB
open Filter Topology Set
open scoped ContDiff

def par (M Z m : ℝ) : Par := ⟨1 / (M + 1), M / (M + 1) / m, Z⟩
variable {M Z m : ℝ}

lemma par_ok (hM : 0 < M) (hm : 0 < m) : (par M Z m).Ok :=
  ⟨by simp only [par]; positivity, (div_lt_one (by positivity)).2 (by linarith), by simp only [par]; /-> ⊢ 0 < M / (M + 1) / m -/ positivity⟩

lemma Qf_mono {m' : ℝ} (hM : 0 < M) (hm : 0 < m) (h : m ≤ m') {f} (hf : Test f) : Qf (par M Z m') f ≤ Qf (par M Z m) f := by
  refine (integral_mono ((hf.int_gam _).add (hf.int_pot _)) ((hf.int_gam _).add (hf.int_pot _)) fun p => ?_)
  --> p : X
  --> ⊢ Gam (par M Z m') f f p + Pot (par M Z m') p * f p ^ 2 ≤ Gam (par M Z m) f f p + Pot (par M Z m) p * f p ^ 2
  refine add_le_add (Finset.sum_le_sum fun ⟨i, j⟩ _ => mul_le_mul_of_nonneg_right ?_ (mul_self_nonneg _)) le_rfl
  --> x✝¹ : Ix;  i j : Fin 3;  x✝ : (i, j) ∈ Finset.univ  ⊢ (par M Z m').k (i, j) ≤ (par M Z m).k (i, j)
  fin_cases i <;> simp [Par.k, par]
  --> x✝ : ((fun i => i) ⟨2, ⋯⟩, j) ∈ Finset.univ  ⊢ M / (M + 1) / m' ≤ M / (M + 1) / m
  gcongr

lemma exists_phi (hM : 0 < M) (hm : 0 < m) {ε μ : ℝ} (hε : ε ≠ 0) (hμ : μ ≠ 0) : ∃ Φ : (Fin 3 → Space) ≃L[ℝ] Space × X,
    ∀ x, Φ x = (ε • (M • x 0 + x 1 + m • x 2), μ • (x 0 - x 1), μ • (x 2 - x 1)) := by
  let A : (Fin 3 → Space) →ₗ[ℝ] Space × X :=
    { toFun := fun x => (ε • (M • x 0 + x 1 + m • x 2), μ • (x 0 - x 1), μ • (x 2 - x 1))
      map_add' := fun x y => by simp only [Pi.add_apply, Prod.mk_add_mk, Prod.mk.injEq]; /-> x y : Fin 3 → Space  ⊢ ε • (M • (x 0 + y 0) + (x 1 + y 1) + m • (x 2 + y 2)) = ε • (M • x 0 + x 1 + m • x 2) + ε • (M • y 0 + y 1 + m • y 2) ∧ μ • (x 0 + y 0 - (x 1 + y 1)) = μ • (x 0 - x 1) + μ • (y 0 - y 1) ∧ μ • (x 2 + y 2 - (x 1 + y 1)) = μ • (x 2 - x 1) + μ • (y 2 - y 1) -/ refine ⟨?_, ?_, ?_⟩ <;> module
      map_smul' := fun c x => by simp only [Pi.smul_apply, Prod.smul_mk, Prod.mk.injEq, RingHom.id_apply]; refine ⟨?_, ?_, ?_⟩ <;> module }
  refine ⟨(A.linearEquivOfInjective ((injective_iff_map_eq_zero _).2 fun x hx => ?_) (by simp [Module.finrank_pi_fintype])).toContinuousLinearEquiv, fun _ => rfl⟩
  --> x : Fin 3 → Space;  hx : A x = 0  ⊢ x = 0
  simp only [A, LinearMap.coe_mk, AddHom.coe_mk, Prod.mk_eq_zero, smul_eq_zero, hε, hμ, false_or, sub_eq_zero] at hx
  --> hx : M • x 0 + x 1 + m • x 2 = 0 ∧ x 0 = x 1 ∧ x 2 = x 1
  obtain ⟨a, b, c⟩ := hx
  --> a : M • x 0 + x 1 + m • x 2 = 0;  b : x 0 = x 1;  c : x 2 = x 1
  have : (M + 1 + m) • x 1 = 0 := by rw [← a, b, c]; /-> ⊢ (M + 1 + m) • x 1 = M • x 1 + x 1 + m • x 1 -/ module
  have : x 1 = 0 := (smul_eq_zero.1 this).resolve_left (by positivity)
  funext i; /-> i : Fin 3  ⊢ x i = 0 i -/ fin_cases i <;> simp [b, c, this]

def centre (F : Space × X → ℝ) (z : Space × X) : ℝ := ∑ k, fderiv ℝ F z (ek k, 0) ^ 2

lemma haar_scale (Φ : (Fin 3 → Space) ≃L[ℝ] Space × X) (ν : Measure (Space × X)) [ν.IsAddHaarMeasure] :
    ∃ c : ℝ, 0 < c ∧ ∀ G : Space × X → ℝ, ∫ x, G (Φ x) = c * ∫ z, G z ∂ν := by
  have : (volume : Measure (Fin 3 → Space)).IsAddHaarMeasure := Measure.pi.isAddHaarMeasure _
  obtain ⟨c, c0, h⟩ : ∃ c : NNReal, 0 < c ∧ Measure.map Φ volume = c • ν :=
    ⟨_, Measure.addHaarScalarFactor_pos_of_isAddHaarMeasure _ ν, Measure.isAddLeftInvariant_eq_smul (Measure.map Φ volume) ν⟩
  have e : MeasurableEmbedding Φ := Φ.toHomeomorph.measurableEmbedding
  exact ⟨c, c0, fun G => by rw [← e.integral_map G, h, integral_smul_nnreal_measure, NNReal.smul_def, smul_eq_mul]⟩

set_option maxHeartbeats 300000 in
lemma transfer (hM : 0 < M) (hm : 0 < m) {ε : ℝ} (hε : ε ≠ 0) : ∃ Φ : (Fin 3 → Space) ≃L[ℝ] Space × X,
    ∀ F : Space × X → ℝ, ContDiff ℝ ∞ F → HasCompactSupport F →
    ((-(M / (M + 1)) / 2 * ∫ x, (F ∘ Φ) x ^ 2 ≤ ∫ x, (kinetic ![M, 1, m] (F ∘ Φ) x + potential ![1, -1, Z] x * (F ∘ Φ) x ^ 2)) ↔
      0 ≤ ε ^ 2 * (M + 1 + m) / 2 * (∫ z, centre F z ∂volume.prod volume) + M / (M + 1) / 2 * ∫ c, Qf (par M Z m) fun p => F (c, p)) := by
  obtain ⟨μ, hμ⟩ : ∃ μ, M / (M + 1) = μ := ⟨_, rfl⟩
  have μ0 : 0 < μ := by rw [← hμ]; /-> ⊢ 0 < M / (M + 1) -/ positivity
  obtain ⟨Φ, hΦ⟩ := exists_phi hM hm hε μ0.ne'
  --> Φ : (Fin 3 → Space) ≃L[ℝ] Space × X
  --> hΦ : ∀ (x : Fin 3 → Space), Φ x = (ε • (M • x 0 + x 1 + m • x 2), μ • (x 0 - x 1), μ • (x 2 - x 1))
  refine ⟨Φ, fun F sF cF => ?_⟩
  --> F : Space × X → ℝ;  sF : ContDiff ℝ ∞ F;  cF : HasCompactSupport F
  --> ⊢ -(M / (M + 1)) / 2 * ∫ (x : Fin 3 → Space), (F ∘ ⇑Φ) x ^ 2 ≤ ∫ (x : Fin (Nat.succ 0).succ.succ → Space), kinetic ![M, 1, m] (F ∘ ⇑Φ) x + potential ![1, -1, Z] x * (F ∘ ⇑Φ) x ^ 2 ↔ 0 ≤ ε ^ 2 * (M + 1 + m) / 2 * ∫ (z : Space × X), centre F z ∂volume.prod volume + M / (M + 1) / 2 * ∫ (c : Space), Qf (par M Z m) fun p => F (c, p)
  have dF := sF.differentiable (by simp)
  --> dF : Differentiable ℝ F
  have sq' {G : Space × X → ℝ} (h : HasCompactSupport G) : HasCompactSupport fun z => G z ^ 2 := h.mono fun z hz h => hz (by simp [h])
  have I (v) : Integrable (fun z => fderiv ℝ F z v ^ 2) (volume.prod volume) := by
    have a : Continuous fun z => fderiv ℝ F z v := (sF.continuous_fderiv (by simp)).clm_apply continuous_const
    exact (a.fun_pow 2).integrable_of_hasCompactSupport (sq' (cF.fderiv_apply ℝ v))
  have c2 := sq' cF
  --> c2 : HasCompactSupport fun z => F z ^ 2
  have s2 : Continuous fun z => F z ^ 2 := sF.continuous.fun_pow 2
  have I0 : Integrable (fun z => F z ^ 2) (volume.prod volume) := s2.integrable_of_hasCompactSupport c2
  have I1 : Integrable (centre F) (volume.prod volume) := integrable_finsetSum _ fun k _ => I _
  have I2 : Integrable (fun z => Pot (par M Z m) z.2 * F z ^ 2) (volume.prod volume) := by
    obtain ⟨a, a1, -, a2, -⟩ := exists_continuous_one_zero_of_isCompact (cF.image continuous_fst) isClosed_empty (disjoint_empty _)
    --> a : C(Space, ℝ);  a1 : EqOn (⇑a) 1 (Prod.fst '' tsupport F);  a2 : HasCompactSupport ⇑a
    obtain ⟨b, b1, -, b2, -⟩ := exists_continuous_one_zero_of_isCompact (cF.image continuous_snd) isClosed_empty (disjoint_empty _)
    --> b : C(X, ℝ);  b1 : EqOn (⇑b) 1 (Prod.snd '' tsupport F);  b2 : HasCompactSupport ⇑b
    obtain ⟨C, hC⟩ := c2.exists_bound_of_continuous s2
    --> C : ℝ;  hC : ∀ (x : Space × X), ‖F x ^ 2‖ ≤ C
    refine (((a.continuous.integrable_of_hasCompactSupport (μ := volume) a2).mul_prod (int_pot (par M Z m) b.continuous b2)).bdd_mul
      s2.aestronglyMeasurable (.of_forall hC)).congr (.of_forall fun z => ?_)
    --> z : Space × X
    --> ⊢ (fun x => F x ^ 2 * (a x.1 * (Pot (par M Z m) x.2 * b x.2))) z = (fun z => Pot (par M Z m) z.2 * F z ^ 2) z
    by_cases h : z ∈ tsupport F
    --> h : z ∈ tsupport F
    · simp [a1 ⟨z, h, rfl⟩, b1 ⟨z, h, rfl⟩, mul_comm]
    --> h : z ∉ tsupport F
    · simp [image_eq_zero_of_notMem_tsupport h]
  let q (z : Space × X) := ∑ i, (par M Z m).k i * fderiv ℝ F z (0, dir i) ^ 2 + Pot (par M Z m) z.2 * F z ^ 2
  have I3 : Integrable q (volume.prod volume) := (integrable_finsetSum _ fun k _ => (I _).const_mul _).fun_add I2
  have eq : ∫ c, Qf (par M Z m) (fun p => F (c, p)) = ∫ z, q z ∂volume.prod volume := by
    have h (c p i) : pd i (fun p => F (c, p)) p = fderiv ℝ F (c, p) (0, dir i) := by
      have : HasFDerivAt (fun p => F (c, p)) _ p := (dF _).hasFDerivAt.comp p (hasFDerivAt_prodMk_right c p)
      --> this : HasFDerivAt (fun p => F (c, p)) (fderiv ℝ F (c, p) ∘SL ContinuousLinearMap.inr ℝ Space X) p
      simp [pd, this.fderiv]
    rw [integral_prod _ I3]; /-> ⊢ (∫ (c : Space), Qf (par M Z m) fun p => F (c, p)) = ∫ (x : Space) (y : X), q (x, y) -/ simp only [Qf, Gam, h, q, sq]
  have pt (x) : kinetic ![M, 1, m] (F ∘ Φ) x + potential ![1, -1, Z] x * (F ∘ Φ) x ^ 2 =
      ε ^ 2 * (M + 1 + m) / 2 * centre F (Φ x) + μ / 2 * q (Φ x) - μ / 2 * F (Φ x) ^ 2 := by
    have d (i k) : fderiv ℝ (F ∘ Φ) x (Pi.single i (EuclideanSpace.single k 1)) =
        ε * ![M, 1, m] i * fderiv ℝ F (Φ x) (ek k, 0) + μ * fderiv ℝ F (Φ x) (0, dir (i, k)) := by
      have : Φ (Pi.single i (EuclideanSpace.single k 1)) = (ε * ![M, 1, m] i) • (ek k, 0) + μ • (0, dir (i, k)) := by
        rw [hΦ]; /-> ⊢ (ε • (M • Pi.single i (EuclideanSpace.single k 1) 0 + Pi.single i (EuclideanSpace.single k 1) 1 + m • Pi.single i (EuclideanSpace.single k 1) 2), μ • (Pi.single i (EuclideanSpace.single k 1) 0 - Pi.single i (EuclideanSpace.single k 1) 1), μ • (Pi.single i (EuclideanSpace.single k 1) 2 - Pi.single i (EuclideanSpace.single k 1) 1)) = … -/ fin_cases i <;> simp [dir, ek, mul_smul]
      rw [Φ.comp_right_fderiv, ContinuousLinearMap.comp_apply, ContinuousLinearEquiv.coe_coe, this, map_add, map_smul, map_smul]; /-> ⊢ (ε * ![M, 1, m] i) • (fderiv ℝ F (Φ x)) (ek k, 0) + μ • (fderiv ℝ F (Φ x)) (0, dir (i, k)) = … -/ rfl
    have s (k) : fderiv ℝ F (Φ x) (0, dir (1, k)) = -(fderiv ℝ F (Φ x) (0, dir (0, k)) + fderiv ℝ F (Φ x) (0, dir (2, k))) := by
      rw [← map_add, ← map_neg]; congr 1; /-> ⊢ (0, dir (1, k)) = -((0, dir (0, k)) + (0, dir (2, k))) -/ simp [dir]
    have v : potential ![1, -1, Z] x = μ / 2 * (Pot (par M Z m) (Φ x).2 - 1) := by
      simp only [potential, Fin.sum_univ_three, show Finset.Iio (0 : Fin 3) = ∅ by decide, show Finset.Iio (1 : Fin 3) = {0} by decide,
        show Finset.Iio (2 : Fin 3) = {0, 1} by decide, hΦ, Pot, r12, r13, r23, ← smul_sub, norm_smul, par]
      --> ⊢ ∑ x_1 ∈ ∅, ![1, -1, Z] 0 * ![1, -1, Z] x_1 / ‖x 0 - x x_1‖ + ∑ x_1 ∈ {0}, ![1, -1, Z] 1 * ![1, -1, Z] x_1 / ‖x 1 - x x_1‖ + ∑ x_1 ∈ {0, 1}, ![1, -1, Z] 2 * ![1, -1, Z] x_1 / ‖x 2 - x x_1‖ = μ / 2 * (1 - 2 / (‖μ‖ * ‖x 0 - x 1‖) + 2 * Z / (‖μ‖ * ‖x 0 - x 1 - (x 2 - x 1)‖) - 2 * Z / (‖μ‖ * ‖x 2 - x 1‖) - 1)
      simp [abs_of_pos μ0, norm_sub_rev (x 0), div_eq_mul_inv]
      --> ⊢ -‖x 1 - x 0‖⁻¹ + (Z * ‖x 2 - x 0‖⁻¹ + -(Z * ‖x 2 - x 1‖⁻¹)) = μ * 2⁻¹ * (1 - 2 * (‖x 1 - x 0‖⁻¹ * μ⁻¹) + 2 * Z * (‖x 2 - x 0‖⁻¹ * μ⁻¹) - 2 * Z * (‖x 2 - x 1‖⁻¹ * μ⁻¹) - 1)
      generalize ‖x 1 - x 0‖⁻¹ = a, ‖x 2 - x 0‖⁻¹ = b, ‖x 2 - x 1‖⁻¹ = c
      --> a b c : ℝ
      --> ⊢ -a + (Z * b + -(Z * c)) = μ * 2⁻¹ * (1 - 2 * (a * μ⁻¹) + 2 * Z * (b * μ⁻¹) - 2 * Z * (c * μ⁻¹) - 1)
      field_simp; /-> ⊢ (-a + Z * (b + -c)) * 2 = μ - a * 2 + Z * b * 2 - Z * c * 2 - μ -/ ring
    simp only [kinetic, d, v, q, centre, Fintype.sum_prod_type, Fin.sum_univ_three, Par.k, Matrix.cons_val, s, Function.comp_apply]
    generalize Pot _ _ = w
    --> w : ℝ  ⊢ (long)
    simp only [par, ← hμ]; field_simp; ring
  obtain ⟨c, c0, hc⟩ := @haar_scale Φ (volume.prod volume) (Measure.prod.instIsAddHaarMeasure _ _)
  --> c : ℝ;  c0 : 0 < c
  --> hc : ∀ (G : Space × X → ℝ), ∫ (x : Fin 3 → Space), G (Φ x) = c * ∫ (z : Space × X), G z ∂volume.prod volume
  simp only [pt]
  --> ⊢ … ≤ ∫ (x : Fin (Nat.succ 0).succ.succ → Space), ε ^ 2 * (M + 1 + m) / 2 * centre F (Φ x) + μ / 2 * q (Φ x) - μ / 2 * F (Φ x) ^ 2 ↔ …
  rw [hc fun z => ε ^ 2 * (M + 1 + m) / 2 * centre F z + μ / 2 * q z - μ / 2 * F z ^ 2]
  --> ⊢ … ≤ c * ∫ (z : Space × X), ε ^ 2 * (M + 1 + m) / 2 * centre F z + μ / 2 * q z - μ / 2 * F z ^ 2 ∂volume.prod volume ↔ …
  simp only [Function.comp_apply]
  --> ⊢ -(M / (M + 1)) / 2 * ∫ (x : Fin 3 → Space), F (Φ x) ^ 2 ≤ … ↔ …
  rw [hc fun z => F z ^ 2, integral_sub ((I1.const_mul _).fun_add (I3.const_mul _)) (I0.const_mul _), integral_add (I1.const_mul _) (I3.const_mul _),
    integral_const_mul, integral_const_mul, integral_const_mul, eq, hμ, ← mul_nonneg_iff_of_pos_left c0]
  --> ⊢ -μ / 2 * (c * ∫ (z : Space × X), F z ^ 2 ∂volume.prod volume) ≤ c * (ε ^ 2 * (M + 1 + m) / 2 * ∫ (a : Space × X), centre F a ∂volume.prod volume + μ / 2 * ∫ (a : Space × X), q a ∂volume.prod volume - μ / 2 * ∫ (a : Space × X), F a ^ 2 ∂volume.prod volume) ↔ 0 ≤ c * (… + μ / 2 * ∫ (z : Space × X), q z ∂volume.prod volume)
  generalize ∫ z, centre F z ∂volume.prod volume = A, ∫ z, q z ∂volume.prod volume = B, ∫ z, F z ^ 2 ∂volume.prod volume = C
  --> A B C : ℝ
  --> ⊢ -μ / 2 * (c * C) ≤ c * (ε ^ 2 * (M + 1 + m) / 2 * A + μ / 2 * B - μ / 2 * C) ↔ 0 ≤ c * (ε ^ 2 * (M + 1 + m) / 2 * A + μ / 2 * B)
  constructor <;> intro h <;> linarith only [h]

theorem reduce (hM : 0 < M) (hm : 0 < m) :
    EnergyAtLeast 3 ![M, 1, m] ![1, -1, Z] (-(M / (M + 1)) / 2) ↔ Stable (par M Z m) := by
  constructor
  --> ⊢ EnergyAtLeast 3 ![M, 1, m] ![1, -1, Z] (-(M / (M + 1)) / 2) → Stable (par M Z m)
  · intro h f hf
    --> h : EnergyAtLeast 3 ![M, 1, m] ![1, -1, Z] (-(M / (M + 1)) / 2);  f : X → ℝ;  hf : Test f
    --> ⊢ 0 ≤ Qf (par M Z m) f
    let b : ContDiffBump (0 : Space) := ⟨1, 2, one_pos, one_lt_two⟩
    let F (z : Space × X) := b z.1 * f z.2
    have sF : ContDiff ℝ ∞ F := (b.contDiff.comp contDiff_fst).mul (hf.1.comp contDiff_snd)
    have cF : HasCompactSupport F := HasCompactSupport.intro (IsCompact.prod b.hasCompactSupport hf.2) fun z hz => by
      --> z : Space × X;  hz : z ∉ tsupport ↑b ×ˢ tsupport f  ⊢ F z = 0
      rcases not_and_or.1 hz with h | h <;> simp [F, image_eq_zero_of_notMem_tsupport h]
    have e (c) : Qf (par M Z m) (fun p => F (c, p)) = b c * b c * Qf (par M Z m) f := by
      rw [Qf, Qf, ← integral_const_mul]
      --> ⊢ ∫ (p : X), Gam (par M Z m) (fun p => F (c, p)) (fun p => F (c, p)) p + Pot (par M Z m) p * F (c, p) ^ 2 = ∫ (a : X), ↑b c * ↑b c * (Gam (par M Z m) f f a + Pot (par M Z m) a * f a ^ 2)
      refine int_congr fun p hp => ?_
      --> p : X;  hp : p ∈ Om  ⊢ … = ↑b c * ↑b c * (Gam (par M Z m) f f p + Pot (par M Z m) p * f p ^ 2)
      rw [Gam_lin (a := b c) (b := 0) (f := f) (g := f) fun i => by simp [F, pd_mul (Sm.const _) hf.sm hp]]
      --> ⊢ ↑b c ^ 2 * Gam (par M Z m) f f p + 2 * ↑b c * 0 * Gam (par M Z m) f f p + 0 ^ 2 * Gam (par M Z m) f f p + Pot (par M Z m) p * F (c, p) ^ 2 = …
      simp only [F]; /-> ⊢ … + Pot (par M Z m) p * (↑b c * f p) ^ 2 = … -/ ring
    have k (ε : ℝ) (hε : ε ≠ 0) : 0 ≤ ε ^ 2 * (M + 1 + m) / 2 * (∫ z, centre F z ∂volume.prod volume) + M / (M + 1) / 2 * ∫ c, Qf (par M Z m) fun p => F (c, p) := by
      obtain ⟨Φ, hΦ⟩ := transfer (Z := Z) hM hm hε
      --> Φ : (Fin 3 → Space) ≃L[ℝ] Space × X
      --> hΦ : ∀ (F : Space × X → ℝ), ContDiff ℝ ∞ F → HasCompactSupport F → (-(M / (M + 1)) / 2 * ∫ (x : Fin 3 → Space), (F ∘ ⇑Φ) x ^ 2 ≤ ∫ (x : Fin (Nat.succ 0).succ.succ → Space), kinetic ![M, 1, m] (F ∘ ⇑Φ) x + potential ![1, -1, Z] x * (F ∘ ⇑Φ) x ^ 2 ↔ 0 ≤ ε ^ 2 * (M + 1 + m) / 2 * ∫ (z : Space × X), centre F z ∂volume.prod volume + M / (M + 1) / 2 * ∫ (c : Space), Qf (par M Z m) fun p => F (c, p))
      exact (hΦ F sF cF).1 (h _ (sF.comp Φ.contDiff) (cF.comp_homeomorph Φ.toHomeomorph))
    have := ge_of_tendsto ((Continuous.tendsto (by fun_prop) 0).mono_left (nhdsWithin_le_nhds (s := {0}ᶜ))) (eventually_nhdsWithin_of_forall k)
    --> this : 0 ≤ 0 ^ 2 * (M + 1 + m) / 2 * ∫ (z : Space × X), centre F z ∂volume.prod volume + M / (M + 1) / 2 * ∫ (c : Space), Qf (par M Z m) fun p => F (c, p)
    simp only [e, integral_mul_const, zero_pow two_ne_zero, zero_mul, zero_div, zero_add] at this
    --> this : 0 ≤ M / (M + 1) / 2 * ((∫ (a : Space), ↑b a * ↑b a) * Qf (par M Z m) f)
    have p : 0 < ∫ c, b c * b c := Continuous.integral_pos_of_hasCompactSupport_nonneg_nonzero (x := 0) (b.continuous.mul b.continuous)
      b.hasCompactSupport.mul_right (fun _ => mul_self_nonneg _) (by simp [b.one_of_mem_closedBall (Metric.mem_closedBall_self b.rIn_pos.le)])
    exact nonneg_of_mul_nonneg_right (nonneg_of_mul_nonneg_right this (by positivity)) p
  --> ⊢ Stable (par M Z m) → EnergyAtLeast 3 ![M, 1, m] ![1, -1, Z] (-(M / (M + 1)) / 2)
  · intro h ψ sψ cψ
    --> h : Stable (par M Z m);  ψ : (Fin 3 → Space) → ℝ;  sψ : ContDiff ℝ ∞ ψ;  cψ : HasCompactSupport ψ
    --> ⊢ -(M / (M + 1)) / 2 * ∫ (x : Fin 3 → Space), ψ x ^ 2 ≤ ∫ (x : Fin 3 → Space), kinetic ![M, 1, m] ψ x + potential ![1, -1, Z] x * ψ x ^ 2
    obtain ⟨Φ, hΦ⟩ := transfer (Z := Z) hM hm one_ne_zero
    --> Φ : (Fin 3 → Space) ≃L[ℝ] Space × X
    --> hΦ : ∀ (F : Space × X → ℝ), ContDiff ℝ ∞ F → HasCompactSupport F → (-(M / (M + 1)) / 2 * ∫ (x : Fin 3 → Space), (F ∘ ⇑Φ) x ^ 2 ≤ ∫ (x : Fin (Nat.succ 0).succ.succ → Space), kinetic ![M, 1, m] (F ∘ ⇑Φ) x + potential ![1, -1, Z] x * (F ∘ ⇑Φ) x ^ 2 ↔ 0 ≤ 1 ^ 2 * (M + 1 + m) / 2 * ∫ (z : Space × X), centre F z ∂volume.prod volume + M / (M + 1) / 2 * ∫ (c : Space), Qf (par M Z m) fun p => F (c, p))
    have := (hΦ (ψ ∘ Φ.symm) (sψ.comp Φ.symm.contDiff) (cψ.comp_homeomorph Φ.symm.toHomeomorph)).2 <| add_nonneg
      (mul_nonneg (by positivity) (integral_nonneg fun z => Finset.sum_nonneg fun _ _ => sq_nonneg _))
      (mul_nonneg (by positivity) (integral_nonneg fun c => h _ ⟨(sψ.comp Φ.symm.contDiff).comp (contDiff_prodMk_right c),
        HasCompactSupport.intro ((cψ.comp_homeomorph Φ.symm.toHomeomorph).image continuous_snd) fun p hp => by
          --> c : Space;  p : X;  hp : p ∉ Prod.snd '' tsupport (ψ ∘ ⇑Φ.symm.toHomeomorph)
          --> ⊢ (ψ ∘ ⇑Φ.symm) (c, p) = 0
          by_contra h; /-> h : ¬(ψ ∘ ⇑Φ.symm) (c, p) = 0  ⊢ False -/ exact hp ⟨(c, p), subset_tsupport _ h, rfl⟩⟩))
    --> this : -(M / (M + 1)) / 2 * ∫ (x : Fin 3 → Space), ((ψ ∘ ⇑Φ.symm) ∘ ⇑Φ) x ^ 2 ≤ ∫ (x : Fin (Nat.succ 0).succ.succ → Space), kinetic ![M, 1, m] ((ψ ∘ ⇑Φ.symm) ∘ ⇑Φ) x + potential ![1, -1, Z] x * ((ψ ∘ ⇑Φ.symm) ∘ ⇑Φ) x ^ 2
    have e : (ψ ∘ Φ.symm) ∘ Φ = ψ := by ext; /-> x✝ : Fin 3 → Space  ⊢ ((ψ ∘ ⇑Φ.symm) ∘ ⇑Φ) x✝ = ψ x✝ -/ simp
    rwa [e] at this

end TB
end

/-! ## Integrals of functions of the three distances, as integrals over a box -/
noncomputable section
namespace TB
open Filter Topology Set Real
open scoped ENNReal

abbrev R3 := ℝ × ℝ × ℝ
instance : (volume : Measure R3).IsAddHaarMeasure :=
  have : (volume : Measure (ℝ × ℝ)).IsAddHaarMeasure := Measure.prod.instIsAddHaarMeasure _ _
  Measure.prod.instIsAddHaarMeasure _ _

/-- `f` is integrable, with integral `I`. -/
def HI {α} [MeasurableSpace α] (μ : Measure α) (f : α → ℝ) (I : ℝ) : Prop := Integrable f μ ∧ ∫ x, f x ∂μ = I

section
variable {α β : Type} [MeasurableSpace α] [MeasurableSpace β] {μ : Measure α} {ν : Measure β} {f g : α → ℝ} {I J : ℝ}
lemma HI.congr (h : HI μ f I) (e : f =ᵐ[μ] g) (e' : I = J) : HI μ g J := ⟨h.1.congr e, by rw [← integral_congr_ae e, h.2, e']⟩
lemma HI.smul (h : HI μ f I) (c : ℝ) : HI μ (fun x => c * f x) (c * I) := ⟨h.1.const_mul c, by rw [integral_const_mul, h.2]⟩
lemma HI.sum {ι} {s : Finset ι} {f : ι → α → ℝ} {I : ι → ℝ} (h : ∀ i ∈ s, HI μ (f i) (I i)) :
    HI μ (fun x => ∑ i ∈ s, f i x) (∑ i ∈ s, I i) :=
  ⟨integrable_finsetSum _ fun i hi => (h i hi).1, by
    rw [integral_finsetSum _ fun i hi => (h i hi).1]; exact Finset.sum_congr rfl fun i hi => (h i hi).2⟩
lemma HI.prod [SFinite μ] [SFinite ν] {g : β → ℝ} (h : HI μ f I) (k : HI ν g J) : HI (μ.prod ν) (fun z => f z.1 * g z.2) (I * J) :=
  ⟨h.1.mul_prod k.1, by rw [integral_prod_mul, h.2, k.2]⟩
end

lemma plane (H : ℝ → ℝ≥0∞) (hH : Measurable H) : ∫⁻ w : ℝ × ℝ, H (w.1 ^ 2 + w.2 ^ 2) = .ofReal π * ∫⁻ σ in Ioi 0, H σ := …  -- left out, as it's proved elsewhere

lemma cylinder (e : Space) (he : ‖e‖ = 1) (H : ℝ × ℝ → ℝ≥0∞) (hH : Measurable H) :
    ∫⁻ b : Space, H (inner ℝ e b, ‖b‖ ^ 2 - inner ℝ e b ^ 2) = .ofReal π * ∫⁻ w in univ ×ˢ Ioi 0, H w := by
  obtain ⟨R, rfl⟩ : ∃ R : Space ≃ₗᵢ[ℝ] Space, R (ek 0) = e := ⟨_, Submodule.reflection_sub (by simp [he, ek])⟩
  --> ⊢ ∫⁻ (b : Space), H (inner ℝ (R (ek 0)) b, ‖b‖ ^ 2 - inner ℝ (R (ek 0)) b ^ 2) = …
  rw [← R.measurePreserving.lintegral_comp (by fun_prop)]
  --> ⊢ ∫⁻ (a : Space), H (inner ℝ (R (ek 0)) (R a), ‖R a‖ ^ 2 - inner ℝ (R (ek 0)) (R a) ^ 2) ∂volume = …
  have m := ((MeasurePreserving.id (volume : Measure ℝ)).prod (volume_preserving_finTwoArrow ℝ)).comp
    ((volume_preserving_piFinSuccAbove (fun _ : Fin 3 => ℝ) 0).comp (PiLp.volume_preserving_ofLp (Fin 3)))
  --> m : MeasurePreserving (Prod.map id ⇑MeasurableEquiv.finTwoArrow ∘ ⇑(MeasurableEquiv.piFinSuccAbove (fun x => ℝ) 0) ∘ WithLp.ofLp) volume (volume.prod volume)
  have := m.lintegral_comp (f := fun z : R3 => H (z.1, z.2.1 ^ 2 + z.2.2 ^ 2)) (by fun_prop)
  refine Eq.trans (lintegral_congr fun b => ?_) (this.trans ?_)
  --> b : Space  ⊢ (long)
  · simp [nsq, ek, EuclideanSpace.inner_single_left, Fin.tail]; congr 2; /-> ⊢ b.ofLp 0 ^ 2 + b.ofLp 1 ^ 2 + b.ofLp 2 ^ 2 - b.ofLp 0 ^ 2 = b.ofLp 1 ^ 2 + b.ofLp 2 ^ 2 -/ ring
  --> ⊢ ∫⁻ (b : ℝ × ℝ × ℝ), H (b.1, b.2.1 ^ 2 + b.2.2 ^ 2) ∂volume.prod volume = …
  · rw [lintegral_prod _ (Measurable.aemeasurable (by fun_prop))]
    --> ⊢ ∫⁻ (x : ℝ) (y : ℝ × ℝ), H ((x, y).1, (x, y).2.1 ^ 2 + (x, y).2.2 ^ 2) = …
    conv_rhs => rw [Measure.volume_eq_prod, setLIntegral_prod _ hH.aemeasurable, Measure.restrict_univ, ← lintegral_const_mul' _ _ ENNReal.ofReal_ne_top]
    --> ⊢ … = ∫⁻ (a : ℝ), ENNReal.ofReal π * ∫⁻ (y : ℝ) in Ioi 0, H (a, y) ∂volume ∂volume
    exact lintegral_congr fun x => plane (fun σ => H (x, σ)) (by fun_prop)

lemma radial : ∃ c : ℝ≥0∞, c ≠ 0 ∧ c ≠ ⊤ ∧ ∀ H : ℝ → ℝ≥0∞, Measurable H →
    ∫⁻ a : Space, H ‖a‖ = c * ∫⁻ r in Ioi 0, .ofReal (r ^ 2) * H r := …  -- left out, as it's proved elsewhere

def cyl (p : X) : R3 := (‖p.1‖, inner ℝ (‖p.1‖⁻¹ • p.1) p.2, ‖p.2‖ ^ 2 - inner ℝ (‖p.1‖⁻¹ • p.1) p.2 ^ 2)
def S0 : Set R3 := Ioi 0 ×ˢ univ ×ˢ Ioi 0
lemma S0_meas : MeasurableSet S0 := measurableSet_Ioi.prod (MeasurableSet.univ.prod measurableSet_Ioi)

lemma step0 : ∃ c : ℝ, 0 < c ∧ ∀ F I, HI (volume.restrict S0) F I → HI volume (fun p => F (cyl p) / (cyl p).1 ^ 2) (c * I) := by
  obtain ⟨c, c0, c1, hc⟩ := radial
  --> c : ℝ≥0∞;  c0 : c ≠ 0;  c1 : c ≠ ∞
  --> hc : ∀ (H : ℝ → ℝ≥0∞), Measurable H → ∫⁻ (a : Space), H ‖a‖ = c * ∫⁻ (r : ℝ) in Ioi 0, ENNReal.ofReal (r ^ 2) * H r
  have mc : Measurable cyl := by unfold cyl; /-> ⊢ Measurable fun p => (‖p.1‖, inner ℝ (‖p.1‖⁻¹ • p.1) p.2, ‖p.2‖ ^ 2 - inner ℝ (‖p.1‖⁻¹ • p.1) p.2 ^ 2) -/ fun_prop
  have mw : Measurable fun z : R3 => ENNReal.ofReal (z.1 ^ 2) := by fun_prop
  have m : Measure.map cyl volume = (.ofReal π * c) • (volume.restrict S0).withDensity fun z => .ofReal (z.1 ^ 2) := by
    refine Measure.ext_of_lintegral _ fun G hG => ?_
    --> G : R3 → ℝ≥0∞;  hG : Measurable G  ⊢ ∫⁻ (a : R3), G a ∂Measure.map cyl volume = ∫⁻ (a : R3), G a ∂…
    rw [lintegral_map hG mc, lintegral_smul_measure, lintegral_withDensity_eq_lintegral_mul _ mw hG, Measure.volume_eq_prod,
      lintegral_prod _ (Measurable.aemeasurable (by fun_prop)), S0, Measure.volume_eq_prod, setLIntegral_prod _ (Measurable.aemeasurable (by fun_prop))]
    --> ⊢ ∫⁻ (x : Space) (y : Space), G (cyl (x, y)) = (ENNReal.ofReal π * c) • ∫⁻ (x : ℝ) in Ioi 0, ∫⁻ (y : ℝ × ℝ) in univ ×ˢ Ioi 0, ((fun z => ENNReal.ofReal (z.1 ^ 2)) * G) (x, y)
    have : ∀ᵐ a : Space, ∫⁻ b, G (cyl (a, b)) = .ofReal π * ∫⁻ w in univ ×ˢ Ioi 0, G (‖a‖, w) := by
      filter_upwards [Measure.ae_ne volume 0] with a ha
      --> a : Space;  ha : a ≠ 0
      exact cylinder (‖a‖⁻¹ • a) (by simp [norm_smul, ha]) (fun w => G (‖a‖, w)) (by fun_prop)
    rw [lintegral_congr_ae this, lintegral_const_mul' _ _ ENNReal.ofReal_ne_top, hc (fun r => ∫⁻ w in univ ×ˢ Ioi 0, G (r, w)) hG.lintegral_prod_right']
    --> ⊢ ENNReal.ofReal π * (c * ∫⁻ (r : ℝ) in Ioi 0, ENNReal.ofReal (r ^ 2) * ∫⁻ (w : ℝ × ℝ) in univ ×ˢ Ioi 0, G (r, w)) = …
    simp only [Pi.mul_apply, lintegral_const_mul' _ _ ENNReal.ofReal_ne_top, smul_eq_mul, mul_assoc]
  have c2 : ENNReal.ofReal π * c ≠ ⊤ := ENNReal.mul_ne_top ENNReal.ofReal_ne_top c1
  refine ⟨(ENNReal.ofReal π * c).toReal, ENNReal.toReal_pos (by simp [c0, pi_pos]) c2, fun F I h => ?_⟩
  --> F : R3 → ℝ;  I : ℝ;  h : HI (volume.restrict S0) F I
  --> ⊢ HI volume (fun p => F (cyl p) / (cyl p).1 ^ 2) ((ENNReal.ofReal π * c).toReal * I)
  have h : HI (volume.restrict S0) (fun z => (ENNReal.ofReal (z.1 ^ 2)).toReal • (F z / z.1 ^ 2)) I := h.congr (by
    --> ⊢ F =ᵐ[volume.restrict S0] fun z => (ENNReal.ofReal (z.1 ^ 2)).toReal • (F z / z.1 ^ 2)
    filter_upwards [ae_restrict_mem S0_meas] with z hz
    --> z : R3;  hz : z ∈ S0  ⊢ F z = (ENNReal.ofReal (z.1 ^ 2)).toReal • (F z / z.1 ^ 2)
    have : 0 < z.1 := hz.1
    rw [ENNReal.toReal_ofReal (sq_nonneg _), smul_eq_mul]; field_simp) rfl
  have k : HI (Measure.map cyl volume) (fun z => F z / z.1 ^ 2) ((ENNReal.ofReal π * c).toReal * I) := by
    rw [m]
    --> ⊢ HI ((ENNReal.ofReal π * c) • (volume.restrict S0).withDensity fun z => ENNReal.ofReal (z.1 ^ 2)) (fun z => F z / z.1 ^ 2) ((ENNReal.ofReal π * c).toReal * I)
    exact ⟨((integrable_withDensity_iff_integrable_smul' mw (by simp)).2 h.1).smul_measure c2, by
      --> ⊢ (∫ (x : R3), (fun z => F z / z.1 ^ 2) x ∂(ENNReal.ofReal π * c) • …) = (ENNReal.ofReal π * c).toReal * I
      rw [integral_smul_measure, integral_withDensity_eq_integral_toReal_smul mw (by simp), h.2, smul_eq_mul]⟩
  exact ⟨k.1.comp_measurable mc, (integral_map mc.aemeasurable k.1.1).symm.trans k.2⟩

def det3 (a b c : R3) : ℝ := a.1 * (b.2.1 * c.2.2 - b.2.2 * c.2.1) - a.2.1 * (b.1 * c.2.2 - b.2.2 * c.1) + a.2.2 * (b.1 * c.2.1 - b.2.1 * c.1)

lemma det_eq (A : R3 →L[ℝ] R3) : A.det = det3 (A (1, 0, 0)) (A (0, 1, 0)) (A (0, 0, 1)) := by
  let e : (Fin 3 → ℝ) ≃ₗ[ℝ] R3 :=
    { toFun := fun x => (x 0, x 1, x 2), invFun := fun z => ![z.1, z.2.1, z.2.2], map_add' := fun _ _ => rfl, map_smul' := fun _ _ => rfl
      left_inv := fun x => by ext i; /-> x : Fin 3 → ℝ;  i : Fin (Nat.succ 2)  ⊢ (fun z => ![z.1, z.2.1, z.2.2]) ((fun x => (x 0, x 1, x 2)) x) i = x i -/ fin_cases i <;> rfl
      right_inv := fun _ => rfl }
  rw [ContinuousLinearMap.det, ← LinearMap.det_toMatrix (Module.Basis.ofEquivFun e.symm), Matrix.det_fin_three]
  have e1 (x) : e x = (x 0, x 1, x 2) := rfl
  have e2 (z) : e.symm z = ![z.1, z.2.1, z.2.2] := rfl
  simp [LinearMap.toMatrix_apply, e1, e2, det3]; ring

lemma change {S T : Set R3} (hS : MeasurableSet S) (Ψ Θ : R3 → R3) (w : R3 → ℝ)
    (h1 : ∀ z ∈ S, Ψ z ∈ T ∧ Θ (Ψ z) = z ∧ 0 < w z ∧ ∃ A : R3 →L[ℝ] R3, HasFDerivAt Ψ A z ∧ A.det = w z)
    (h2 : ∀ z ∈ T, Θ z ∈ S ∧ Ψ (Θ z) = z) {F I} (h : HI (volume.restrict S) F I) :
    HI (volume.restrict T) (fun z => F (Θ z) / w (Θ z)) I := by
  choose! a b c A d e using h1
  --> a : ∀ z ∈ S, Ψ z ∈ T;  b : ∀ z ∈ S, Θ (Ψ z) = z;  c : ∀ z ∈ S, 0 < w z;  A : R3 → R3 →L[ℝ] R3
  --> d : ∀ z ∈ S, HasFDerivAt Ψ (A z) z;  e : ∀ z ∈ S, (A z).det = w z
  have im : T = Ψ '' S := subset_antisymm (fun z hz => ⟨_, h2 z hz⟩) (image_subset_iff.2 a)
  have inj : InjOn Ψ S := LeftInvOn.injOn (f₁' := Θ) b
  rw [im, HI, ← IntegrableOn, integrableOn_image_iff_integrableOn_abs_det_fderiv_smul volume hS (fun z hz => (d z hz).hasFDerivWithinAt) inj,
    integral_image_eq_integral_abs_det_fderiv_smul volume hS (fun z hz => (d z hz).hasFDerivWithinAt) inj]
  --> ⊢ IntegrableOn (fun x => |(A x).det| • (F (Θ (Ψ x)) / w (Θ (Ψ x)))) S volume ∧ ∫ (x : R3) in S, |(A x).det| • (F (Θ (Ψ x)) / w (Θ (Ψ x))) = I
  refine h.congr ?_ rfl
  --> ⊢ F =ᵐ[volume.restrict S] fun x => |(A x).det| • (F (Θ (Ψ x)) / w (Θ (Ψ x)))
  filter_upwards [ae_restrict_mem hS] with z hz
  --> z : R3;  hz : z ∈ S  ⊢ F z = |(A z).det| • (F (Θ (Ψ z)) / w (Θ (Ψ z)))
  have := c z hz
  --> this : 0 < w z
  rw [e z hz, b z hz, abs_of_pos this, smul_eq_mul]; /-> ⊢ F z = w z * (F z / w z) -/ field_simp

def S1 : Set R3 := {z | 0 < z.1 ∧ z.1 < z.2.1 ∧ -1 < z.2.2 ∧ z.2.2 < 1}
def inv1 (z : R3) : R3 :=
  (z.1, (z.1 + √((z.1 - z.2.1) ^ 2 + z.2.2) + √(z.2.1 ^ 2 + z.2.2)) / 2, (√((z.1 - z.2.1) ^ 2 + z.2.2) - √(z.2.1 ^ 2 + z.2.2)) / z.1)
def w1 (z : R3) : ℝ := 2 * (z.2.1 - z.1 * (1 - z.2.2) / 2) * (z.2.1 - z.1 * (1 + z.2.2) / 2)

lemma step1 {F I} (h : HI (volume.restrict S1) F I) : HI (volume.restrict S0) (fun z => F (inv1 z) / w1 (inv1 z)) I := by
  refine change (by unfold S1; measurability) (fun z => (z.1, z.1 * (1 + z.2.2) * 2⁻¹ - z.2.1 * z.2.2, z.2.1 * (z.2.1 - z.1) * (1 - z.2.2 * z.2.2))) _ _ ?_ ?_ h
  --> ⊢ ∀ z ∈ S1, (z.1, z.1 * (1 + z.2.2) * 2⁻¹ - z.2.1 * z.2.2, z.2.1 * (z.2.1 - z.1) * (1 - z.2.2 * z.2.2)) ∈ S0 ∧ inv1 (z.1, z.1 * (1 + z.2.2) * 2⁻¹ - z.2.1 * z.2.2, z.2.1 * (z.2.1 - z.1) * (1 - z.2.2 * z.2.2)) = z ∧ 0 < w1 z ∧ ∃ A, HasFDerivAt (fun z => (z.1, z.1 * (1 + z.2.2) * 2⁻¹ - z.2.1 * z.2.2, z.2.1 * (z.2.1 - z.1) * (1 - z.2.2 * z.2.2))) A z ∧ A.det = w1 z
  · rintro ⟨r, s, y⟩ ⟨h1, h2, h3, h4⟩
    --> r s y : ℝ;  h1 : 0 < (r, s, y).1;  h2 : (r, s, y).1 < (r, s, y).2.1;  h3 : -1 < (r, s, y).2.2
    --> h4 : (r, s, y).2.2 < 1  ⊢ (long)
    dsimp only at h1 h2 h3 h4 ⊢
    --> h1 : 0 < r;  h2 : r < s;  h3 : -1 < y;  h4 : y < 1
    --> ⊢ (r, r * (1 + y) * 2⁻¹ - s * y, s * (s - r) * (1 - y * y)) ∈ S0 ∧ inv1 (r, r * (1 + y) * 2⁻¹ - s * y, s * (s - r) * (1 - y * y)) = (r, s, y) ∧ 0 < w1 (r, s, y) ∧ ∃ A, HasFDerivAt … A (r, s, y) ∧ A.det = w1 (r, s, y)
    have a : 0 < s - r * (1 - y) / 2 := by nlinarith
    have b : 0 < s - r * (1 + y) / 2 := by nlinarith
    have d := hasFDerivAt_id (𝕜 := ℝ) (r, s, y)
    --> d : HasFDerivAt id (ContinuousLinearMap.id ℝ (ℝ × ℝ × ℝ)) (r, s, y)
    refine ⟨⟨h1, trivial, mul_pos (α := ℝ) (by nlinarith) (by nlinarith)⟩, ?_, mul_pos (mul_pos two_pos a) b, _,
      d.fst.prodMk ((((d.fst.mul (d.snd.snd.const_add 1)).mul_const 2⁻¹).sub (d.snd.fst.mul d.snd.snd)).prodMk
        ((d.snd.fst.mul (d.snd.fst.sub d.fst)).mul ((d.snd.snd.mul d.snd.snd).const_sub 1))), ?_⟩
    --> ⊢ inv1 (r, r * (1 + y) * 2⁻¹ - s * y, s * (s - r) * (1 - y * y)) = (r, s, y)
    · simp only [inv1]
      --> ⊢ (r, (r + √((r - (r * (1 + y) * 2⁻¹ - s * y)) ^ 2 + s * (s - r) * (1 - y * y)) + √((r * (1 + y) * 2⁻¹ - s * y) ^ 2 + s * (s - r) * (1 - y * y))) / 2, (√((r - (r * (1 + y) * 2⁻¹ - s * y)) ^ 2 + s * (s - r) * (1 - y * y)) - √((r * (1 + y) * 2⁻¹ - s * y) ^ 2 + s * (s - r) * (1 - y * y))) / r) = (r, s, y)
      rw [(sqrt_eq_iff_mul_self_eq_of_pos a).2 (by ring), (sqrt_eq_iff_mul_self_eq_of_pos b).2 (by ring)]
      --> ⊢ (r, (r + (s - r * (1 - y) / 2) + (s - r * (1 + y) / 2)) / 2, (s - r * (1 - y) / 2 - (s - r * (1 + y) / 2)) / r) = (r, s, y)
      congr 2 <;> field_simp <;> ring
    · rw [det_eq]; simp [det3, w1]; /-> ⊢ -(y * (-(s * (s - r) * y) + -(s * (s - r) * y))) - ((1 - y * y) * s + (1 - y * y) * (s - r)) * (2⁻¹ * r - s) = 2 * (s - r * (1 - y) / 2) * (s - r * (1 + y) / 2) -/ ring
  --> ⊢ ∀ z ∈ S0, inv1 z ∈ S1 ∧ ((inv1 z).1, (inv1 z).1 * (1 + (inv1 z).2.2) * 2⁻¹ - (inv1 z).2.1 * (inv1 z).2.2, (inv1 z).2.1 * ((inv1 z).2.1 - (inv1 z).1) * (1 - (inv1 z).2.2 * (inv1 z).2.2)) = z
  · rintro ⟨r, τ, σ⟩ ⟨h1 : 0 < r, -, h2 : 0 < σ⟩
    --> r τ σ : ℝ;  h1 : 0 < r;  h2 : 0 < σ
    --> ⊢ inv1 (r, τ, σ) ∈ S1 ∧ ((inv1 (r, τ, σ)).1, (inv1 (r, τ, σ)).1 * (1 + (inv1 (r, τ, σ)).2.2) * 2⁻¹ - (inv1 (r, τ, σ)).2.1 * (inv1 (r, τ, σ)).2.2, (inv1 (r, τ, σ)).2.1 * ((inv1 (r, τ, σ)).2.1 - (inv1 (r, τ, σ)).1) * (1 - (inv1 (r, τ, σ)).2.2 * (inv1 (r, τ, σ)).2.2)) = (r, τ, σ)
    simp only [inv1, S1, mem_setOf_eq]
    have a1 := sq_sqrt (show 0 ≤ (r - τ) ^ 2 + σ by positivity)
    --> a1 : √((r - τ) ^ 2 + σ) ^ 2 = (r - τ) ^ 2 + σ  ⊢ (long)
    have b1 := sq_sqrt (show 0 ≤ τ ^ 2 + σ by positivity)
    --> b1 : √(τ ^ 2 + σ) ^ 2 = τ ^ 2 + σ  ⊢ (long)
    have a2 := abs_lt_of_sq_lt_sq' (a := r - τ) (by linarith) (sqrt_nonneg ((r - τ) ^ 2 + σ))
    --> a2 : -√((r - τ) ^ 2 + σ) < r - τ ∧ r - τ < √((r - τ) ^ 2 + σ)  ⊢ (long)
    have b2 := abs_lt_of_sq_lt_sq' (a := τ) (by linarith) (sqrt_nonneg (τ ^ 2 + σ))
    --> b2 : -√(τ ^ 2 + σ) < τ ∧ τ < √(τ ^ 2 + σ)  ⊢ (long)
    generalize √((r - τ) ^ 2 + σ) = a at *
    --> a : ℝ;  a1 : a ^ 2 = (r - τ) ^ 2 + σ;  a2 : -a < r - τ ∧ r - τ < a
    --> ⊢ (0 < r ∧ r < (r + a + √(τ ^ 2 + σ)) / 2 ∧ -1 < (a - √(τ ^ 2 + σ)) / r ∧ (a - √(τ ^ 2 + σ)) / r < 1) ∧ (r, r * (1 + (a - √(τ ^ 2 + σ)) / r) * 2⁻¹ - (r + a + √(τ ^ 2 + σ)) / 2 * ((a - √(τ ^ 2 + σ)) / r), (r + a + √(τ ^ 2 + σ)) / 2 * ((r + a + √(τ ^ 2 + σ)) / 2 - r) * (1 - (a - √(τ ^ 2 + σ)) / r * ((a - √(τ ^ 2 + σ)) / r))) = (r, τ, σ)
    generalize √(τ ^ 2 + σ) = b at *
    --> b : ℝ;  b1 : b ^ 2 = τ ^ 2 + σ;  b2 : -b < τ ∧ τ < b
    --> ⊢ (0 < r ∧ r < (r + a + b) / 2 ∧ -1 < (a - b) / r ∧ (a - b) / r < 1) ∧ (r, r * (1 + (a - b) / r) * 2⁻¹ - (r + a + b) / 2 * ((a - b) / r), (r + a + b) / 2 * ((r + a + b) / 2 - r) * (1 - (a - b) / r * ((a - b) / r))) = (r, τ, σ)
    have c1 : a < b + r := lt_of_pow_lt_pow_left₀ 2 (by linarith) (by nlinarith)
    have c2 : b < a + r := lt_of_pow_lt_pow_left₀ 2 (by linarith) (by nlinarith)
    refine ⟨⟨h1, by linarith, by rw [lt_div_iff₀ h1]; linarith, by rw [div_lt_iff₀ h1]; linarith⟩, ?_⟩
    --> ⊢ (r, r * (1 + (a - b) / r) * 2⁻¹ - (r + a + b) / 2 * ((a - b) / r), (r + a + b) / 2 * ((r + a + b) / 2 - r) * (1 - (a - b) / r * ((a - b) / r))) = (r, τ, σ)
    obtain rfl : σ = b ^ 2 - τ ^ 2 := by linarith
    --> ⊢ … = (r, τ, b ^ 2 - τ ^ 2)
    obtain rfl : τ = (r ^ 2 + b ^ 2 - a ^ 2) / (2 * r) := by field_simp; /-> ⊢ τ * r * 2 = r ^ 2 + b ^ 2 - a ^ 2 -/ linarith
    --> ⊢ … = (r, (r ^ 2 + b ^ 2 - a ^ 2) / (2 * r), b ^ 2 - ((r ^ 2 + b ^ 2 - a ^ 2) / (2 * r)) ^ 2)
    refine Prod.ext rfl (Prod.ext ?_ ?_) <;> dsimp only <;> field_simp <;> ring

def Box : Set R3 := Ioo 0 1 ×ˢ Ioo 0 1 ×ˢ Ioo (-1) 1
def inv2 (L : ℝ) (z : R3) : R3 := (z.1 * (L + z.2.1) / (z.2.1 * (L + z.1)), z.2.1 / (L + z.2.1), z.2.2)
def w2 (L : ℝ) (z : R3) : ℝ := L ^ 2 * z.2.1 / ((1 - z.1 * z.2.1) ^ 2 * (1 - z.2.1) ^ 2)

lemma step2 {L : ℝ} (hL : 0 < L) {F I} (h : HI (volume.restrict Box) F I) :
    HI (volume.restrict S1) (fun z => F (inv2 L z) / w2 L (inv2 L z)) I := by
  refine change (measurableSet_Ioo.prod (measurableSet_Ioo.prod measurableSet_Ioo))
    (fun z => (L * (z.1 * z.2.1) * (1 - z.1 * z.2.1)⁻¹, L * z.2.1 * (1 - z.2.1)⁻¹, z.2.2)) _ _ ?_ ?_ h
  --> ⊢ ∀ z ∈ Ioo 0 1 ×ˢ Ioo 0 1 ×ˢ Ioo (-1) 1, (L * (z.1 * z.2.1) * (1 - z.1 * z.2.1)⁻¹, L * z.2.1 * (1 - z.2.1)⁻¹, z.2.2) ∈ S1 ∧ inv2 L (L * (z.1 * z.2.1) * (1 - z.1 * z.2.1)⁻¹, L * z.2.1 * (1 - z.2.1)⁻¹, z.2.2) = z ∧ 0 < w2 L z ∧ ∃ A, HasFDerivAt (fun z => (L * (z.1 * z.2.1) * (1 - z.1 * z.2.1)⁻¹, L * z.2.1 * (1 - z.2.1)⁻¹, z.2.2)) A z ∧ A.det = w2 L z
  · rintro ⟨x, t, y⟩ ⟨⟨h1, h2⟩, ⟨h3, h4⟩, h5⟩
    --> x t y : ℝ;  h1 : 0 < (x, t, y).1;  h2 : (x, t, y).1 < 1;  h5 : (x, t, y).2.2 ∈ Ioo (-1) 1
    --> h3 : 0 < (x, t, y).2.1;  h4 : (x, t, y).2.1 < 1
    --> ⊢ (L * ((x, t, y).1 * (x, t, y).2.1) * (1 - (x, t, y).1 * (x, t, y).2.1)⁻¹, L * (x, t, y).2.1 * (1 - (x, t, y).2.1)⁻¹, (x, t, y).2.2) ∈ S1 ∧ inv2 L (L * ((x, t, y).1 * (x, t, y).2.1) * (1 - (x, t, y).1 * (x, t, y).2.1)⁻¹, L * (x, t, y).2.1 * (1 - (x, t, y).2.1)⁻¹, (x, t, y).2.2) = (x, t, y) ∧ 0 < w2 L (x, t, y) ∧ ∃ A, HasFDerivAt … A (x, t, y) ∧ A.det = w2 L (x, t, y)
    dsimp only at h1 h2 h3 h4 ⊢
    --> h1 : 0 < x;  h2 : x < 1;  h3 : 0 < t;  h4 : t < 1
    --> ⊢ (L * (x * t) * (1 - x * t)⁻¹, L * t * (1 - t)⁻¹, y) ∈ S1 ∧ inv2 L (L * (x * t) * (1 - x * t)⁻¹, L * t * (1 - t)⁻¹, y) = (x, t, y) ∧ …
    have a : 0 < 1 - x * t := by nlinarith
    have b : 0 < 1 - t := by linarith
    have c : x * t < t := by nlinarith
    have d := hasFDerivAt_id (𝕜 := ℝ) (x, t, y)
    --> d : HasFDerivAt id (ContinuousLinearMap.id ℝ (ℝ × ℝ × ℝ)) (x, t, y)
    have du := d.fst.mul d.snd.fst
    --> du : HasFDerivAt ((fun x => (id x).1) * fun x => (id x).2.1) ((id (x, t, y)).1 • ContinuousLinearMap.fst ℝ ℝ ℝ ∘SL ContinuousLinearMap.snd ℝ ℝ (ℝ × ℝ) ∘SL ContinuousLinearMap.id ℝ (ℝ × ℝ × ℝ) + (id (x, t, y)).2.1 • ContinuousLinearMap.fst ℝ ℝ (ℝ × ℝ) ∘SL ContinuousLinearMap.id ℝ (ℝ × ℝ × ℝ)) (x, t, y)
    refine ⟨⟨by dsimp only; positivity, by dsimp only; gcongr, h5⟩, ?_, by simp only [w2]; positivity, _,
      ((du.const_mul L).mul ((hasDerivAt_inv a.ne').comp_hasFDerivAt (x, t, y) (du.const_sub 1))).prodMk
        (((d.snd.fst.const_mul L).mul ((hasDerivAt_inv b.ne').comp_hasFDerivAt (x, t, y) (d.snd.fst.const_sub 1))).prodMk d.snd.snd), ?_⟩
    --> ⊢ inv2 L (L * (x * t) * (1 - x * t)⁻¹, L * t * (1 - t)⁻¹, y) = (x, t, y)
    · refine Prod.ext ?_ (Prod.ext ?_ rfl) <;> simp only [inv2] <;> field_simp <;> ring
    · rw [det_eq]; simp [det3, w2]; generalize hu : 1 - x * t = u at a ⊢; field_simp; rw [← hu]; /-> u : ℝ;  hu : 1 - x * t = u;  a : 0 < u  ⊢ (x * t + (1 - x * t)) * (t + (1 - t)) = 1 -/ ring
  --> ⊢ ∀ z ∈ S1, inv2 L z ∈ Ioo 0 1 ×ˢ Ioo 0 1 ×ˢ Ioo (-1) 1 ∧ (L * ((inv2 L z).1 * (inv2 L z).2.1) * (1 - (inv2 L z).1 * (inv2 L z).2.1)⁻¹, L * (inv2 L z).2.1 * (1 - (inv2 L z).2.1)⁻¹, (inv2 L z).2.2) = z
  · rintro ⟨r, s, y⟩ ⟨h1, h2, h3⟩
    --> r s y : ℝ;  h1 : 0 < (r, s, y).1;  h2 : (r, s, y).1 < (r, s, y).2.1
    --> h3 : -1 < (r, s, y).2.2 ∧ (r, s, y).2.2 < 1
    --> ⊢ inv2 L (r, s, y) ∈ Ioo 0 1 ×ˢ Ioo 0 1 ×ˢ Ioo (-1) 1 ∧ (L * ((inv2 L (r, s, y)).1 * (inv2 L (r, s, y)).2.1) * (1 - (inv2 L (r, s, y)).1 * (inv2 L (r, s, y)).2.1)⁻¹, L * (inv2 L (r, s, y)).2.1 * (1 - (inv2 L (r, s, y)).2.1)⁻¹, (inv2 L (r, s, y)).2.2) = (r, s, y)
    dsimp only at h1 h2
    --> h1 : 0 < r;  h2 : r < s
    have hs := h1.trans h2
    --> hs : 0 < s
    simp only [inv2]
    --> ⊢ (r * (L + s) / (s * (L + r)), s / (L + s), y) ∈ Ioo 0 1 ×ˢ Ioo 0 1 ×ˢ Ioo (-1) 1 ∧ (L * (r * (L + s) / (s * (L + r)) * (s / (L + s))) * (1 - r * (L + s) / (s * (L + r)) * (s / (L + s)))⁻¹, L * (s / (L + s)) * (1 - s / (L + s))⁻¹, y) = (r, s, y)
    refine ⟨⟨⟨by dsimp only; positivity, (div_lt_one (by positivity)).2 (by nlinarith)⟩,
      ⟨by dsimp only; positivity, (div_lt_one (by positivity)).2 (by linarith)⟩, h3⟩, ?_⟩
    --> ⊢ (L * (r * (L + s) / (s * (L + r)) * (s / (L + s))) * (1 - r * (L + s) / (s * (L + r)) * (s / (L + s)))⁻¹, L * (s / (L + s)) * (1 - s / (L + s))⁻¹, y) = (r, s, y)
    refine Prod.ext ?_ (Prod.ext ?_ rfl) <;> dsimp only <;> field_simp <;> simp [hL.ne']

def ss (p : X) : ℝ := (r12 p + r13 p + r23 p) / 2
def yy (p : X) : ℝ := (r13 p - r23 p) / r12 p
def co (L : ℝ) (p : X) : R3 := inv2 L (r12 p, ss p, yy p)
lemma ss_pos {p : X} (hp : p ∈ Om) : 0 < ss p := by unfold ss; /-> ⊢ 0 < (r12 p + r13 p + r23 p) / 2 -/ linarith [hp.1, hp.2.1, hp.2.2]

theorem to_box {L : ℝ} (hL : 0 < L) : ∃ c : ℝ, 0 < c ∧ ∀ F I, HI (volume.restrict Box) F I →
    HI volume (fun p => F (co L p) / w2 L (co L p) / (2 * r13 p * r23 p) / r12 p ^ 2) (c * I) := by
  obtain ⟨c, c0, hc⟩ := step0
  --> c : ℝ;  c0 : 0 < c
  --> hc : ∀ (F : R3 → ℝ) (I : ℝ), HI (volume.restrict S0) F I → HI volume (fun p => F (cyl p) / (cyl p).1 ^ 2) (c * I)
  refine ⟨c, c0, fun F I h => (hc _ _ (step1 (step2 hL h))).congr (ae_Om.mono fun p hp => ?_) rfl⟩
  --> F : R3 → ℝ;  I : ℝ;  h : HI (volume.restrict Box) F I;  p : X;  hp : p ∈ Om
  --> ⊢ (fun p => F (inv2 L (inv1 (cyl p))) / w2 L (inv2 L (inv1 (cyl p))) / w1 (inv1 (cyl p)) / (cyl p).1 ^ 2) p = … p
  have h0 : 0 < ‖p.1‖ := hp.1
  have e : inv1 (cyl p) = (r12 p, ss p, yy p) := by
    simp only [inv1, cyl]
    --> ⊢ (‖p.1‖, (‖p.1‖ + √((‖p.1‖ - inner ℝ (‖p.1‖⁻¹ • p.1) p.2) ^ 2 + (‖p.2‖ ^ 2 - inner ℝ (‖p.1‖⁻¹ • p.1) p.2 ^ 2)) + √(inner ℝ (‖p.1‖⁻¹ • p.1) p.2 ^ 2 + (‖p.2‖ ^ 2 - inner ℝ (‖p.1‖⁻¹ • p.1) p.2 ^ 2))) / 2, (√((‖p.1‖ - inner ℝ (‖p.1‖⁻¹ • p.1) p.2) ^ 2 + (‖p.2‖ ^ 2 - inner ℝ (‖p.1‖⁻¹ • p.1) p.2 ^ 2)) - √(inner ℝ (‖p.1‖⁻¹ • p.1) p.2 ^ 2 + (‖p.2‖ ^ 2 - inner ℝ (‖p.1‖⁻¹ • p.1) p.2 ^ 2))) / ‖p.1‖) = (r12 p, ss p, yy p)
    rw [(sqrt_eq_iff_mul_self_eq_of_pos hp.2.1).2 (by rw [r13, ← sq, norm_sub_sq_real, real_inner_smul_left]; field_simp; /-> ⊢ ‖p.1‖ ^ 2 * (‖p.1‖ ^ 2 - 2 * inner ℝ p.1 p.2 + ‖p.2‖ ^ 2) = (‖p.1‖ ^ 2 - inner ℝ p.1 p.2) ^ 2 + (‖p.1‖ ^ 2 * ‖p.2‖ ^ 2 - inner ℝ p.1 p.2 ^ 2) -/ ring),
      (sqrt_eq_iff_mul_self_eq_of_pos hp.2.2).2 (by rw [r23]; /-> ⊢ ‖p.2‖ * ‖p.2‖ = inner ℝ (‖p.1‖⁻¹ • p.1) p.2 ^ 2 + (‖p.2‖ ^ 2 - inner ℝ (‖p.1‖⁻¹ • p.1) p.2 ^ 2) -/ ring)]
    --> ⊢ (‖p.1‖, (‖p.1‖ + r13 p + r23 p) / 2, (r13 p - r23 p) / ‖p.1‖) = (r12 p, ss p, yy p)
    rfl
  have e' : w1 (r12 p, ss p, yy p) = 2 * r13 p * r23 p := by have := hp.1; simp only [w1, ss, yy]; field_simp; /-> this : 0 < r12 p  ⊢ (r12 p + r13 p + r23 p - (r12 p - (r13 p - r23 p))) * (r12 p + r13 p + r23 p - (r12 p + (r13 p - r23 p))) = 2 ^ 2 * r13 p * r23 p -/ ring
  simp only [e, e']; /-> ⊢ F (inv2 L (r12 p, ss p, yy p)) / w2 L (inv2 L (r12 p, ss p, yy p)) / (2 * r13 p * r23 p) / (cyl p).1 ^ 2 = … -/ rfl

end TB
end

/-! ## Polynomial inequalities in the perimetric coordinates -/
noncomputable section
namespace TB
open Finset

abbrev Co := ℕ → ℕ → ℕ → ℝ
def ev (N : ℕ) (c : Co) (x y z : ℝ) : ℝ := ∑ i ∈ range N, ∑ j ∈ range N, ∑ k ∈ range N, c i j k * (x ^ i * y ^ j * z ^ k)
def Deg (n : ℕ) (c : Co) : Prop := ∀ i j k, n < i + j + k → c i j k = 0
def trunc (n : ℕ) (c : Co) : Co := fun i j k => if i + j + k ≤ n then c i j k else 0
def pmul (n : ℕ) (f g : Co) : Co := trunc n fun i j k =>
  ∑ a ∈ range (i + 1), ∑ b ∈ range (j + 1), ∑ c ∈ range (k + 1), f a b c * g (i - a) (j - b) (k - c)
def padd (a : ℝ) (f : Co) (b : ℝ) (g : Co) : Co := fun i j k => a * f i j k + b * g i j k
def plin (a b c d : ℝ) : Co := trunc 1 fun i j k => if i = 1 then b else if j = 1 then c else if k = 1 then d else a
def d1 (n : ℕ) (c : Co) : Co := trunc n fun i j k => (i + 1 : ℕ) * c (i + 1) j k
def d2 (n : ℕ) (c : Co) : Co := trunc n fun i j k => (j + 1 : ℕ) * c i (j + 1) k
def d3 (n : ℕ) (c : Co) : Co := trunc n fun i j k => (k + 1 : ℕ) * c i j (k + 1)

variable {N n m : ℕ} {c f g : Co} {x y z : ℝ}

lemma deg_trunc (n c) : Deg n (trunc n c) := fun _ _ _ h => if_neg h.not_ge
lemma Deg.mono (h : Deg n c) (k : n ≤ m) : Deg m c := fun _ _ _ l => h _ _ _ (k.trans_lt l)
lemma Deg.add (hf : Deg n f) (hg : Deg n g) (a b) : Deg n (padd a f b g) := fun i j k h => by simp [padd, hf i j k h, hg i j k h]
lemma ev_add (a f b g) : ev N (padd a f b g) x y z = a * ev N f x y z + b * ev N g x y z := by
  simp only [ev, padd, mul_sum, add_mul, sum_add_distrib, mul_assoc]

lemma sum_cut {F : ℕ → ℝ} (h : n ≤ N) (h0 : ∀ i, n ≤ i → F i = 0) : ∑ i ∈ range N, F i = ∑ i ∈ range n, F i :=
  (sum_subset (range_mono h) fun i _ hi => h0 i (by simpa using hi)).symm

lemma ev_cut (h : Deg n c) (hN : n < N) : ev N c x y z = ev (n + 1) c x y z := by
  refine (sum_cut hN fun i hi => sum_eq_zero fun j _ => sum_eq_zero fun k _ => by simp [h i j k (by omega)]).trans (sum_congr rfl fun i _ => ?_)
  --> i : ℕ;  x✝ : i ∈ range (n + 1)
  --> ⊢ ∑ x_1 ∈ range N, ∑ x_2 ∈ range N, c i x_1 x_2 * (x ^ i * y ^ x_1 * z ^ x_2) = ∑ j ∈ range (n + 1), ∑ k ∈ range (n + 1), c i j k * (x ^ i * y ^ j * z ^ k)
  refine (sum_cut hN fun j hj => sum_eq_zero fun k _ => by simp [h i j k (by omega)]).trans (sum_congr rfl fun j _ => ?_)
  --> j : ℕ;  x✝ : j ∈ range (n + 1)  ⊢ ∑ x_1 ∈ range N, c i j x_1 * (x ^ i * y ^ j * z ^ x_1) = …
  exact sum_cut hN fun k hk => by simp [h i j k (by omega)]

lemma ev_lin (hN : 1 < N) (a b c d) : ev N (plin a b c d) x y z = a + b * x + c * y + d * z := by
  rw [plin, ev_cut (deg_trunc _ _) hN]; simp [ev, trunc, sum_range_succ]; /-> ⊢ a + d * z + c * y + b * x = a + b * x + c * y + d * z -/ ring

lemma sum_conv (F : ℕ → ℕ → ℝ) (h : ∀ a b, N ≤ a + b → F a b = 0) :
    ∑ a ∈ range N, ∑ b ∈ range N, F a b = ∑ i ∈ range N, ∑ a ∈ range (i + 1), F a (i - a) := by
  rw [sum_range_diag_flip]
  --> ⊢ ∑ a ∈ range N, ∑ b ∈ range N, F a b = ∑ m ∈ range N, ∑ k ∈ range (N - m), F m k
  exact sum_congr rfl fun a _ => sum_cut (by omega) fun b hb => h a b (by omega)

lemma ev_mul {l : ℕ} (hf : Deg n f) (hg : Deg m g) (hl : n + m = l) (hN : l < N) :
    ev N (pmul l f g) x y z = ev N f x y z * ev N g x y z := by
  have h0 {a b c a' b' c'} (h : l < a + b + c + a' + b' + c') (u v : ℝ) : f a b c * u * (g a' b' c' * v) = 0 := by
    by_cases k : n < a + b + c
    --> k : n < a + b + c
    · simp [hf _ _ _ k]
    --> k : ¬n < a + b + c
    · simp [hg a' b' c' (by omega)]
  have e (i j k) : pmul l f g i j k = ∑ a ∈ range (i + 1), ∑ b ∈ range (j + 1), ∑ c ∈ range (k + 1), f a b c * g (i - a) (j - b) (k - c) :=
    ite_eq_left_iff.2 fun h => (sum_eq_zero fun a _ => sum_eq_zero fun b _ => sum_eq_zero fun c _ => by
      --> i j k : ℕ;  h : ¬i + j + k ≤ l;  a : ℕ;  x✝² : a ∈ range (i + 1);  b : ℕ;  x✝¹ : b ∈ range (j + 1)
      --> c : ℕ;  x✝ : c ∈ range (k + 1)  ⊢ f a b c * g (i - a) (j - b) (k - c) = 0
      simpa only [mul_one] using @h0 a b c (i - a) (j - b) (k - c) (by omega) 1 1).symm
  symm
  --> ⊢ ev N f x y z * ev N g x y z = ev N (pmul l f g) x y z
  conv_rhs => simp only [ev, e, sum_mul]
  --> ⊢ ev N f x y z * ev N g x y z = ∑ x_1 ∈ range N, ∑ x_2 ∈ range N, ∑ x_3 ∈ range N, ∑ x_4 ∈ range (x_1 + 1), ∑ x_5 ∈ range (x_2 + 1), ∑ i ∈ range (x_3 + 1), f x_4 x_5 i * g (x_1 - x_4) (x_2 - x_5) (x_3 - i) * (x ^ x_1 * y ^ x_2 * z ^ x_3)
  simp only [ev, sum_mul_sum]
  --> ⊢ ∑ x_1 ∈ range N, ∑ x_2 ∈ range N, ∑ x_3 ∈ range N, ∑ x_4 ∈ range N, ∑ i ∈ range N, ∑ j ∈ range N, f x_1 x_3 i * (x ^ x_1 * y ^ x_3 * z ^ i) * (g x_2 x_4 j * (x ^ x_2 * y ^ x_4 * z ^ j)) = …
  rw [sum_conv _ fun a b h => sum_eq_zero fun _ _ => sum_eq_zero fun _ _ => sum_eq_zero fun _ _ => sum_eq_zero fun _ _ => h0 (by omega) _ _]
  --> ⊢ ∑ i ∈ range N, ∑ a ∈ range (i + 1), ∑ x_1 ∈ range N, ∑ x_2 ∈ range N, ∑ x_3 ∈ range N, ∑ x_4 ∈ range N, f a x_1 x_3 * (x ^ a * y ^ x_1 * z ^ x_3) * (g (i - a) x_2 x_4 * (x ^ (i - a) * y ^ x_2 * z ^ x_4)) = …
  refine sum_congr rfl fun i _ => ?_
  --> i : ℕ;  x✝ : i ∈ range N
  --> ⊢ … = ∑ x_1 ∈ range N, ∑ x_2 ∈ range N, ∑ x_3 ∈ range (i + 1), ∑ x_4 ∈ range (x_1 + 1), ∑ i_1 ∈ range (x_2 + 1), f x_3 x_4 i_1 * g (i - x_3) (x_1 - x_4) (x_2 - i_1) * (x ^ i * y ^ x_1 * z ^ x_2)
  conv_rhs => rw [sum_congr rfl fun _ _ => sum_comm, sum_comm]
  --> ⊢ … = ∑ y_1 ∈ range (i + 1), ∑ x_1 ∈ range N, ∑ x_2 ∈ range N, ∑ x_3 ∈ range (x_1 + 1), ∑ i_1 ∈ range (x_2 + 1), f y_1 x_3 i_1 * g (i - y_1) (x_1 - x_3) (x_2 - i_1) * (x ^ i * y ^ x_1 * z ^ x_2)
  refine sum_congr rfl fun a ha => ?_
  --> a : ℕ;  ha : a ∈ range (i + 1)
  --> ⊢ … = ∑ x_1 ∈ range N, ∑ x_2 ∈ range N, ∑ x_3 ∈ range (x_1 + 1), ∑ i_1 ∈ range (x_2 + 1), f a x_3 i_1 * g (i - a) (x_1 - x_3) (x_2 - i_1) * (x ^ i * y ^ x_1 * z ^ x_2)
  rw [sum_conv _ fun a b h => sum_eq_zero fun _ _ => sum_eq_zero fun _ _ => h0 (by omega) _ _]
  --> ⊢ ∑ i_1 ∈ range N, ∑ a_1 ∈ range (i_1 + 1), ∑ x_1 ∈ range N, ∑ x_2 ∈ range N, f a a_1 x_1 * (x ^ a * y ^ a_1 * z ^ x_1) * (g (i - a) (i_1 - a_1) x_2 * (x ^ (i - a) * y ^ (i_1 - a_1) * z ^ x_2)) = …
  refine sum_congr rfl fun j _ => ?_
  --> j : ℕ;  x✝ : j ∈ range N
  --> ⊢ ∑ a_1 ∈ range (j + 1), ∑ x_1 ∈ range N, ∑ x_2 ∈ range N, … * (g (i - a) (j - a_1) x_2 * (x ^ (i - a) * y ^ (j - a_1) * z ^ x_2)) = ∑ x_1 ∈ range N, ∑ x_2 ∈ range (j + 1), ∑ i_1 ∈ range (x_1 + 1), f a x_2 i_1 * g (i - a) (j - x_2) (x_1 - i_1) * (x ^ i * y ^ j * z ^ x_1)
  conv_rhs => rw [sum_comm]
  --> ⊢ … = ∑ y_1 ∈ range (j + 1), ∑ x_1 ∈ range N, ∑ i_1 ∈ range (x_1 + 1), f a y_1 i_1 * g (i - a) (j - y_1) (x_1 - i_1) * (x ^ i * y ^ j * z ^ x_1)
  refine sum_congr rfl fun b hb => ?_
  --> b : ℕ;  hb : b ∈ range (j + 1)
  --> ⊢ ∑ x_1 ∈ range N, ∑ x_2 ∈ range N, f a b x_1 * (x ^ a * y ^ b * z ^ x_1) * (g (i - a) (j - b) x_2 * (x ^ (i - a) * y ^ (j - b) * z ^ x_2)) = ∑ x_1 ∈ range N, ∑ i_1 ∈ range (x_1 + 1), f a b i_1 * g (i - a) (j - b) (x_1 - i_1) * (x ^ i * y ^ j * z ^ x_1)
  rw [sum_conv _ fun a b h => h0 (by omega) _ _]
  --> ⊢ ∑ i_1 ∈ range N, ∑ a_1 ∈ range (i_1 + 1), f a b a_1 * (x ^ a * y ^ b * z ^ a_1) * (g (i - a) (j - b) (i_1 - a_1) * (x ^ (i - a) * y ^ (j - b) * z ^ (i_1 - a_1))) = …
  refine sum_congr rfl fun k _ => sum_congr rfl fun c hc => ?_
  --> k : ℕ;  x✝ : k ∈ range N;  c : ℕ;  hc : c ∈ range (k + 1)
  --> ⊢ f a b c * (x ^ a * y ^ b * z ^ c) * (g (i - a) (j - b) (k - c) * (x ^ (i - a) * y ^ (j - b) * z ^ (k - c))) = f a b c * g (i - a) (j - b) (k - c) * (x ^ i * y ^ j * z ^ k)
  rw [← pow_mul_pow_sub x (mem_range_succ_iff.1 ha), ← pow_mul_pow_sub y (mem_range_succ_iff.1 hb), ← pow_mul_pow_sub z (mem_range_succ_iff.1 hc)]
  --> ⊢ … = f a b c * g (i - a) (j - b) (k - c) * (x ^ a * x ^ (i - a) * (y ^ b * y ^ (j - b)) * (z ^ c * z ^ (k - c)))
  ring

/-- The coefficient of the `m`-th Bernstein polynomial of `[lo, hi]` in `x ^ i`. -/
def bern (n : ℕ) (lo hi : ℝ) (i m : ℕ) : ℝ := ∑ j ∈ range (i + 1), ∑ l ∈ range (n - i + 1),
  if j + l = m then (i.choose j : ℝ) * ((n - i).choose l : ℝ) * hi ^ j * lo ^ (i - j) else 0

lemma bern_pos {lo hi : ℝ} (h : lo ≤ x ∧ x ≤ hi) (c : ℕ → ℝ)
    (hc : ∀ m < n + 1, 0 ≤ ∑ i ∈ range (n + 1), bern n lo hi i m * c i) : 0 ≤ ∑ i ∈ range (n + 1), x ^ i * c i := by
  obtain ⟨a, b, ha, hb, ab, rfl⟩ := Icc_subset_segment (𝕜 := ℝ) h
  --> a b : ℝ;  ha : 0 ≤ a;  hb : 0 ≤ b;  ab : a + b = 1;  h : lo ≤ a • lo + b • hi ∧ a • lo + b • hi ≤ hi
  --> ⊢ 0 ≤ ∑ i ∈ range (n + 1), (a • lo + b • hi) ^ i * c i
  refine (sum_nonneg fun m hm => mul_nonneg (hc m (mem_range.1 hm)) (show 0 ≤ b ^ m * a ^ (n - m) by positivity)).trans_eq ?_
  --> ⊢ ∑ i ∈ range (n + 1), (∑ i_1 ∈ range (n + 1), bern n lo hi i_1 i * c i_1) * (b ^ i * a ^ (n - i)) = …
  simp only [sum_mul]
  --> ⊢ ∑ x ∈ range (n + 1), ∑ i ∈ range (n + 1), bern n lo hi i x * c i * (b ^ x * a ^ (n - x)) = …
  rw [sum_comm]
  --> ⊢ ∑ y ∈ range (n + 1), ∑ x ∈ range (n + 1), bern n lo hi y x * c y * (b ^ x * a ^ (n - x)) = …
  refine sum_congr rfl fun i hi' => ?_
  --> i : ℕ;  hi' : i ∈ range (n + 1)
  --> ⊢ ∑ x ∈ range (n + 1), bern n lo hi i x * c i * (b ^ x * a ^ (n - x)) = (a • lo + b • hi) ^ i * c i
  rw [show (a • lo + b • hi) ^ i = (b * hi + a * lo) ^ i * (b + a) ^ (n - i) by simp [add_comm, ab], add_pow, add_pow, sum_mul_sum]
  --> ⊢ … = (∑ i_1 ∈ range (i + 1), ∑ j ∈ range (n - i + 1), (b * hi) ^ i_1 * (a * lo) ^ (i - i_1) * ↑(i.choose i_1) * (b ^ j * a ^ (n - i - j) * ↑((n - i).choose j))) * c i
  simp only [bern, sum_mul]
  --> ⊢ ∑ x ∈ range (n + 1), ∑ x_1 ∈ range (i + 1), ∑ i_1 ∈ range (n - i + 1), (if x_1 + i_1 = x then ↑(i.choose x_1) * ↑((n - i).choose i_1) * hi ^ x_1 * lo ^ (i - x_1) else 0) * c i * (b ^ x * a ^ (n - x)) = ∑ x ∈ range (i + 1), ∑ i_1 ∈ range (n - i + 1), (b * hi) ^ x * (a * lo) ^ (i - x) * ↑(i.choose x) * (b ^ i_1 * a ^ (n - i - i_1) * ↑((n - i).choose i_1)) * c i
  rw [sum_comm]; refine sum_congr rfl fun j hj => ?_
  --> j : ℕ;  hj : j ∈ range (i + 1)
  --> ⊢ ∑ x ∈ range (n + 1), ∑ i_1 ∈ range (n - i + 1), (if j + i_1 = x then ↑(i.choose j) * ↑((n - i).choose i_1) * hi ^ j * lo ^ (i - j) else 0) * c i * (b ^ x * a ^ (n - x)) = ∑ i_1 ∈ range (n - i + 1), (b * hi) ^ j * (a * lo) ^ (i - j) * ↑(i.choose j) * … * c i
  rw [sum_comm]; refine sum_congr rfl fun l hl => ?_
  --> l : ℕ;  hl : l ∈ range (n - i + 1)
  --> ⊢ ∑ x ∈ range (n + 1), (if j + l = x then ↑(i.choose j) * ↑((n - i).choose l) * hi ^ j * lo ^ (i - j) else 0) * c i * (b ^ x * a ^ (n - x)) = … * (b ^ l * a ^ (n - i - l) * ↑((n - i).choose l)) * c i
  simp only [ite_mul, zero_mul, sum_ite_eq, mem_range] at *
  --> hi' : i < n + 1;  hj : j < i + 1;  hl : l < n - i + 1
  --> ⊢ (if j + l < n + 1 then … * c i * (b ^ (j + l) * a ^ (n - (j + l))) else 0) = …
  rw [if_pos (by omega), show n - (j + l) = i - j + (n - i - l) by omega]; /-> ⊢ … * (b ^ (j + l) * a ^ (i - j + (n - i - l))) = … -/ ring

def BernOk (n : ℕ) (lo hi : ℕ → ℝ) (f : Co) : Prop := ∀ a < n + 1, ∀ b < n + 1, ∀ c < n + 1,
  0 ≤ ∑ i ∈ range (n + 1), bern n (lo 0) (hi 0) i a * ∑ j ∈ range (n + 1), bern n (lo 1) (hi 1) j b *
    ∑ k ∈ range (n + 1), bern n (lo 2) (hi 2) k c * f i j k

lemma sum_swap (s t : Finset ℕ) (a b : ℕ → ℝ) (F : ℕ → ℕ → ℝ) :
    ∑ i ∈ s, a i * ∑ j ∈ t, b j * F i j = ∑ j ∈ t, b j * ∑ i ∈ s, a i * F i j := by
  simp only [mul_sum]; rw [sum_comm]; simp only [mul_left_comm]

lemma BernOk.pos {lo hi v : ℕ → ℝ} (h : BernOk n lo hi f) (hv : ∀ a < 3, lo a ≤ v a ∧ v a ≤ hi a) :
    0 ≤ ev (n + 1) f (v 0) (v 1) (v 2) := by
  have : ev (n + 1) f (v 0) (v 1) (v 2) = ∑ i ∈ range (n + 1), v 0 ^ i * ∑ j ∈ range (n + 1), v 1 ^ j * ∑ k ∈ range (n + 1), v 2 ^ k * f i j k := by
    simp only [ev, mul_sum, mul_comm (f _ _ _), mul_assoc]
  rw [this]
  --> ⊢ 0 ≤ ∑ i ∈ range (n + 1), v 0 ^ i * ∑ j ∈ range (n + 1), v 1 ^ j * ∑ k ∈ range (n + 1), v 2 ^ k * f i j k
  refine bern_pos (hv 0 (by omega)) _ fun a ha => ?_
  --> a : ℕ;  ha : a < n + 1  ⊢ 0 ≤ ∑ i ∈ range (n + 1), bern n (lo 0) (hi 0) i a * …
  rw [sum_swap]
  --> ⊢ 0 ≤ ∑ j ∈ range (n + 1), v 1 ^ j * ∑ i ∈ range (n + 1), bern n (lo 0) (hi 0) i a * …
  refine bern_pos (hv 1 (by omega)) _ fun b hb => ?_
  --> b : ℕ;  hb : b < n + 1
  --> ⊢ 0 ≤ ∑ i ∈ range (n + 1), bern n (lo 1) (hi 1) i b * ∑ i_1 ∈ range (n + 1), bern n (lo 0) (hi 0) i_1 a * ∑ k ∈ range (n + 1), v 2 ^ k * f i_1 i k
  simp only [sum_swap _ _ (fun i => bern _ _ _ i _) fun k => v 2 ^ k]
  --> ⊢ 0 ≤ ∑ j ∈ range (n + 1), v 2 ^ j * ∑ i ∈ range (n + 1), bern n (lo 1) (hi 1) i b * ∑ i_1 ∈ range (n + 1), bern n (lo 0) (hi 0) i_1 a * f i_1 i j
  refine bern_pos (hv 2 (by omega)) _ fun c hc => ?_
  --> c : ℕ;  hc : c < n + 1
  --> ⊢ 0 ≤ ∑ i ∈ range (n + 1), bern n (lo 2) (hi 2) i c * ∑ i_1 ∈ range (n + 1), bern n (lo 1) (hi 1) i_1 b * ∑ i_2 ∈ range (n + 1), bern n (lo 0) (hi 0) i_2 a * f i_2 i_1 i
  have := h a ha b hb c hc
  --> this : 0 ≤ ∑ i ∈ range (n + 1), bern n (lo 0) (hi 0) i a * ∑ j ∈ range (n + 1), bern n (lo 1) (hi 1) j b * ∑ k ∈ range (n + 1), bern n (lo 2) (hi 2) k c * f i j k
  rw [sum_swap] at this ⊢
  --> this : 0 ≤ ∑ j ∈ range (n + 1), bern n (lo 1) (hi 1) j b * ∑ i ∈ range (n + 1), bern n (lo 0) (hi 0) i a * …
  --> ⊢ 0 ≤ ∑ j ∈ range (n + 1), bern n (lo 1) (hi 1) j b * ∑ i ∈ range (n + 1), bern n (lo 2) (hi 2) i c * ∑ i_1 ∈ range (n + 1), bern n (lo 0) (hi 0) i_1 a * f i_1 j i
  exact this.trans_eq (sum_congr rfl fun j _ => by rw [sum_swap])

def homog (n : ℕ) (f : Co) (e i j k : ℕ) : ℝ := if e + i + j + k = n then f i j k else 0
/-- The four cubes that cover the projective octant. -/
def chart (n q : ℕ) (f : Co) : Co := fun i j k => ∑ e ∈ range (n + 1),
  if q = 0 then homog n f e i j k else if q = 1 then homog n f i e j k else if q = 2 then homog n f i j e k else homog n f i j k e

lemma cover (N : ℕ) (hx : 0 ≤ x) (hy : 0 ≤ y) (hz : 0 ≤ z) : ∃ q < 4, ∃ v : ℕ → ℝ, (∀ a < 3, 0 ≤ v a ∧ v a ≤ 1) ∧ ∃ t > (0 : ℝ),
    ∀ n f, Deg n f → n < N → ev (n + 1) (chart n q f) (v 0) (v 1) (v 2) = t ^ n * ev N f x y z := by
  obtain ⟨M, m0, m1, m2, m3, hM⟩ : ∃ M, 1 ≤ M ∧ x ≤ M ∧ y ≤ M ∧ z ≤ M ∧ (1 = M ∨ x = M ∨ y = M ∨ z = M) :=
    ⟨max (max 1 x) (max y z), by simp, by simp, by simp, by simp, by grind⟩
  have M0 : 0 < M := by linarith
  have H (n f) (h : Deg n f) (hN : n < N) : (1 / M) ^ n * ev N f x y z = ∑ e ∈ range (n + 1), ∑ i ∈ range (n + 1), ∑ j ∈ range (n + 1),
      ∑ k ∈ range (n + 1), homog n f e i j k * ((1 / M) ^ e * (x / M) ^ i * (y / M) ^ j * (z / M) ^ k) := by
    simp only [ev_cut h hN]; simp only [ev, mul_sum]; symm
    --> ⊢ … = ∑ x_1 ∈ range (n + 1), ∑ x_2 ∈ range (n + 1), ∑ i ∈ range (n + 1), (1 / M) ^ n * (f x_1 x_2 i * (x ^ x_1 * y ^ x_2 * z ^ i))
    rw [sum_comm]; refine sum_congr rfl fun i _ => ?_
    --> i : ℕ;  x✝ : i ∈ range (n + 1)
    --> ⊢ ∑ x_1 ∈ range (n + 1), ∑ j ∈ range (n + 1), ∑ k ∈ range (n + 1), homog n f x_1 i j k * ((1 / M) ^ x_1 * (x / M) ^ i * (y / M) ^ j * (z / M) ^ k) = ∑ x_1 ∈ range (n + 1), ∑ i_1 ∈ range (n + 1), (1 / M) ^ n * (f i x_1 i_1 * (x ^ i * y ^ x_1 * z ^ i_1))
    rw [sum_comm]; refine sum_congr rfl fun j _ => ?_
    --> j : ℕ;  x✝ : j ∈ range (n + 1)
    --> ⊢ ∑ x_1 ∈ range (n + 1), … = ∑ i_1 ∈ range (n + 1), (1 / M) ^ n * (f i j i_1 * (x ^ i * y ^ j * z ^ i_1))
    rw [sum_comm]; refine sum_congr rfl fun k _ => ?_
    --> k : ℕ;  x✝ : k ∈ range (n + 1)
    --> ⊢ ∑ x_1 ∈ range (n + 1), … = (1 / M) ^ n * (f i j k * (x ^ i * y ^ j * z ^ k))
    rcases lt_or_ge n (i + j + k) with l | l
    --> l : n < i + j + k
    · simp [homog, h _ _ _ l]
    --> l : i + j + k ≤ n
    · obtain ⟨e, rfl⟩ := Nat.exists_eq_add_of_le l
      --> e : ℕ;  h : Deg (i + j + k + e) f;  hN : i + j + k + e < N;  x✝² : i ∈ range (i + j + k + e + 1)
      --> x✝¹ : j ∈ range (i + j + k + e + 1);  x✝ : k ∈ range (i + j + k + e + 1)
      --> l : i + j + k ≤ i + j + k + e
      --> ⊢ ∑ x_1 ∈ range (i + j + k + e + 1), homog (i + j + k + e) f x_1 i j k * … = (1 / M) ^ (i + j + k + e) * (f i j k * (x ^ i * y ^ j * z ^ k))
      rw [sum_eq_single_of_mem e (by simp) fun b _ hb => by rw [homog, if_neg (by omega), zero_mul], homog, if_pos (by omega)]; /-> ⊢ f i j k * ((1 / M) ^ e * (x / M) ^ i * (y / M) ^ j * (z / M) ^ k) = … -/ ring
  have V (a b c : ℝ) (h : 0 ≤ a ∧ 0 ≤ b ∧ 0 ≤ c ∧ a ≤ M ∧ b ≤ M ∧ c ≤ M) : ∀ i < 3,
      0 ≤ [a, b, c].getD i 0 / M ∧ [a, b, c].getD i 0 / M ≤ 1 := by
    intro i hi; rw [le_div_iff₀ M0, div_le_one M0]; /-> i : ℕ;  hi : i < 3  ⊢ 0 * M ≤ [a, b, c].getD i 0 ∧ [a, b, c].getD i 0 ≤ M -/ interval_cases i <;> simp [h]
  rcases hM with h | h | h | h <;> replace h := (div_eq_one_iff_eq M0.ne').2 h
  --> h : 1 / M = 1
  · refine ⟨0, by omega, _, V x y z (by simp [*]), 1 / M, by positivity, fun n f a b => ?_⟩
    --> n : ℕ;  f : Co;  a : Deg n f;  b : n < N
    --> ⊢ ev (n + 1) (chart n 0 f) ([x, y, z].getD 0 0 / M) ([x, y, z].getD 1 0 / M) ([x, y, z].getD 2 0 / M) = (1 / M) ^ n * ev N f x y z
    rw [H n f a b, h]; simp [ev, chart, sum_mul]; symm
    --> ⊢ ∑ x_1 ∈ range (n + 1), ∑ x_2 ∈ range (n + 1), ∑ x_3 ∈ range (n + 1), ∑ x_4 ∈ range (n + 1), homog n f x_1 x_2 x_3 x_4 * ((x / M) ^ x_2 * (y / M) ^ x_3 * (z / M) ^ x_4) = ∑ x_1 ∈ range (n + 1), ∑ x_2 ∈ range (n + 1), ∑ x_3 ∈ range (n + 1), ∑ i ∈ range (n + 1), homog n f i x_1 x_2 x_3 * ((x / M) ^ x_1 * (y / M) ^ x_2 * (z / M) ^ x_3)
    iterate 2 rw [sum_comm]; refine sum_congr rfl fun _ _ => ?_
    --> x✝² : x✝³ ∈ range (n + 1);  x✝ : x✝¹ ∈ range (n + 1)
    --> ⊢ ∑ x_1 ∈ range (n + 1), ∑ x_2 ∈ range (n + 1), homog n f x_1 x✝³ x✝¹ x_2 * ((x / M) ^ x✝³ * (y / M) ^ x✝¹ * (z / M) ^ x_2) = ∑ x_1 ∈ range (n + 1), ∑ i ∈ range (n + 1), homog n f i x✝³ x✝¹ x_1 * ((x / M) ^ x✝³ * (y / M) ^ x✝¹ * (z / M) ^ x_1)
    exact sum_comm
  --> h : x / M = 1
  · refine ⟨1, by omega, _, V 1 y z (by simp [*]), 1 / M, by positivity, fun n f a b => ?_⟩
    --> n : ℕ;  f : Co;  a : Deg n f;  b : n < N
    --> ⊢ ev (n + 1) (chart n 1 f) ([1, y, z].getD 0 0 / M) ([1, y, z].getD 1 0 / M) ([1, y, z].getD 2 0 / M) = (1 / M) ^ n * ev N f x y z
    rw [H n f a b, h]; simp [ev, chart, sum_mul]; symm
    --> ⊢ ∑ x ∈ range (n + 1), ∑ x_1 ∈ range (n + 1), ∑ x_2 ∈ range (n + 1), ∑ x_3 ∈ range (n + 1), homog n f x x_1 x_2 x_3 * ((M ^ x)⁻¹ * (y / M) ^ x_2 * (z / M) ^ x_3) = ∑ x ∈ range (n + 1), ∑ x_1 ∈ range (n + 1), ∑ x_2 ∈ range (n + 1), ∑ i ∈ range (n + 1), homog n f x i x_1 x_2 * ((M ^ x)⁻¹ * (y / M) ^ x_1 * (z / M) ^ x_2)
    refine sum_congr rfl fun _ _ => ?_
    --> x✝ : x✝¹ ∈ range (n + 1)
    --> ⊢ ∑ x ∈ range (n + 1), ∑ x_1 ∈ range (n + 1), ∑ x_2 ∈ range (n + 1), homog n f x✝¹ x x_1 x_2 * ((M ^ x✝¹)⁻¹ * (y / M) ^ x_1 * (z / M) ^ x_2) = ∑ x ∈ range (n + 1), ∑ x_1 ∈ range (n + 1), ∑ i ∈ range (n + 1), homog n f x✝¹ i x x_1 * ((M ^ x✝¹)⁻¹ * (y / M) ^ x * (z / M) ^ x_1)
    rw [sum_comm]; /-> ⊢ ∑ y_1 ∈ range (n + 1), ∑ x ∈ range (n + 1), ∑ x_1 ∈ range (n + 1), homog n f x✝¹ x y_1 x_1 * ((M ^ x✝¹)⁻¹ * (y / M) ^ y_1 * (z / M) ^ x_1) = … -/ exact sum_congr rfl fun _ _ => sum_comm
  --> h : y / M = 1
  · refine ⟨2, by omega, _, V 1 x z (by simp [*]), 1 / M, by positivity, fun n f a b => ?_⟩
    --> n : ℕ;  f : Co;  a : Deg n f;  b : n < N
    --> ⊢ ev (n + 1) (chart n 2 f) ([1, x, z].getD 0 0 / M) ([1, x, z].getD 1 0 / M) ([1, x, z].getD 2 0 / M) = (1 / M) ^ n * ev N f x y z
    rw [H n f a b, h]; simp [ev, chart, sum_mul]
    --> ⊢ ∑ x_1 ∈ range (n + 1), ∑ x_2 ∈ range (n + 1), ∑ x_3 ∈ range (n + 1), ∑ i ∈ range (n + 1), homog n f x_1 x_2 i x_3 * ((M ^ x_1)⁻¹ * (x / M) ^ x_2 * (z / M) ^ x_3) = ∑ x_1 ∈ range (n + 1), ∑ x_2 ∈ range (n + 1), ∑ x_3 ∈ range (n + 1), ∑ x_4 ∈ range (n + 1), homog n f x_1 x_2 x_3 x_4 * ((M ^ x_1)⁻¹ * (x / M) ^ x_2 * (z / M) ^ x_4)
    exact sum_congr rfl fun _ _ => sum_congr rfl fun _ _ => sum_comm
  --> h : z / M = 1
  · refine ⟨3, by omega, _, V 1 x y (by simp [*]), 1 / M, by positivity, fun n f a b => ?_⟩
    --> n : ℕ;  f : Co;  a : Deg n f;  b : n < N
    --> ⊢ ev (n + 1) (chart n 3 f) ([1, x, y].getD 0 0 / M) ([1, x, y].getD 1 0 / M) ([1, x, y].getD 2 0 / M) = (1 / M) ^ n * ev N f x y z
    rw [H n f a b, h]; /-> ⊢ … = ∑ e ∈ range (n + 1), ∑ i ∈ range (n + 1), ∑ j ∈ range (n + 1), ∑ k ∈ range (n + 1), homog n f e i j k * ((1 / M) ^ e * (x / M) ^ i * (y / M) ^ j * 1 ^ k) -/ simp [ev, chart, sum_mul]

/-- A binary tree of boxes under each of eight roots. -/
def Tree (NN : ℕ) (root axis kid : ℕ → ℕ) (lo hi : ℕ → ℕ → ℝ) : Prop := 8 ≤ NN ∧
  (∀ b < 8, root b = b ∧ ∀ a < 3, lo b a ≤ 0 ∧ 1 ≤ hi b a) ∧
  ∀ b < NN, axis b = 3 ∨ (b < kid b ∧ kid b + 1 < NN ∧ root (kid b) = root b ∧ root (kid b + 1) = root b ∧
    ∀ a < 3, lo (kid b) a ≤ lo b a ∧ hi b a ≤ hi (kid b + 1) a ∧
      if a = axis b then lo (kid b + 1) a ≤ hi (kid b) a else hi b a ≤ hi (kid b) a ∧ lo (kid b + 1) a ≤ lo b a)

lemma Tree.pos {NN root axis kid lo hi} (h : Tree NN root axis kid lo hi) (fam : ℕ) (h2 : fam < 2) (F : ℕ → Co) (w : ℕ → ℕ → ℝ)
    (hF : ∀ e < 4, Deg n (F e)) (hN : n < N)
    (leaf : ∀ b < NN, axis b = 3 → root b / 4 = fam → BernOk n (lo b) (hi b) fun i j k => ∑ e ∈ range 4, w b e * chart n (root b % 4) (F e) i j k)
    (hx : 0 ≤ x) (hy : 0 ≤ y) (hz : 0 ≤ z) : ∃ b < NN, 0 ≤ ∑ e ∈ range 4, w b e * ev N (F e) x y z := by
  obtain ⟨q, hq, v, hv, t, t0, ht⟩ := cover N hx hy hz
  --> q : ℕ;  hq : q < 4;  v : ℕ → ℝ;  hv : ∀ a < 3, 0 ≤ v a ∧ v a ≤ 1;  t : ℝ;  t0 : t > 0
  --> ht : ∀ (n : ℕ) (f : Co), Deg n f → n < N → ev (n + 1) (chart n q f) (v 0) (v 1) (v 2) = t ^ n * ev N f x y z
  obtain ⟨h8, hr, hs⟩ := h
  --> h8 : 8 ≤ NN;  hr : ∀ b < 8, root b = b ∧ ∀ a < 3, lo b a ≤ 0 ∧ 1 ≤ hi b a
  --> hs : ∀ b < NN, axis b = 3 ∨ b < kid b ∧ kid b + 1 < NN ∧ root (kid b) = root b ∧ root (kid b + 1) = root b ∧ ∀ a < 3, lo (kid b) a ≤ lo b a ∧ hi b a ≤ hi (kid b + 1) a ∧ if a = axis b then lo (kid b + 1) a ≤ hi (kid b) a else hi b a ≤ hi (kid b) a ∧ lo (kid b + 1) a ≤ lo b a
  have down (k) : ∀ b < NN, NN ≤ b + k → (∀ a < 3, lo b a ≤ v a ∧ v a ≤ hi b a) →
      ∃ c < NN, axis c = 3 ∧ root c = root b ∧ ∀ a < 3, lo c a ≤ v a ∧ v a ≤ hi c a := by
    induction k with
    --> ⊢ ∀ b < NN, NN ≤ b + 0 → …
    | zero => omega
    | succ k ih =>
      --> ih : ∀ b < NN, NN ≤ b + k → (∀ a < 3, lo b a ≤ v a ∧ v a ≤ hi b a) → ∃ c < NN, axis c = 3 ∧ root c = root b ∧ ∀ a < 3, lo c a ≤ v a ∧ v a ≤ hi c a
      --> ⊢ ∀ b < NN, NN ≤ b + (k + 1) → …
      intro b hb hk hv
      --> b : ℕ;  hb : b < NN;  hk : NN ≤ b + (k + 1);  hv : ∀ a < 3, lo b a ≤ v a ∧ v a ≤ hi b a
      rcases hs b hb with h | ⟨k1, k2, r1, r2, h⟩
      --> h : axis b = 3
      · exact ⟨b, hb, h, rfl, hv⟩
      --> k1 : b < kid b;  k2 : kid b + 1 < NN;  r1 : root (kid b) = root b;  r2 : root (kid b + 1) = root b
      --> h : ∀ a < 3, lo (kid b) a ≤ lo b a ∧ hi b a ≤ hi (kid b + 1) a ∧ if a = axis b then lo (kid b + 1) a ≤ hi (kid b) a else hi b a ≤ hi (kid b) a ∧ lo (kid b + 1) a ≤ lo b a
      by_cases s : v (axis b) ≤ hi (kid b) (axis b)
      --> s : v (axis b) ≤ hi (kid b) (axis b)
      · exact r1 ▸ ih _ (by omega) (by omega) fun a ha => by have := h a ha; have := hv a ha; clear hs hr ih ht leaf hF; /-> a : ℕ;  ha : a < 3;  this✝ : lo (kid b) a ≤ lo b a ∧ hi b a ≤ hi (kid b + 1) a ∧ if a = axis b then lo (kid b + 1) a ≤ hi (kid b) a else hi b a ≤ hi (kid b) a ∧ lo (kid b + 1) a ≤ lo b a;  this : lo b a ≤ v a ∧ v a ≤ hi b a  ⊢ lo (kid b) a ≤ v a ∧ v a ≤ hi (kid b) a -/ grind
      --> s : ¬v (axis b) ≤ hi (kid b) (axis b)
      · exact r2 ▸ ih _ k2 (by omega) fun a ha => by have := h a ha; have := hv a ha; clear hs hr ih ht leaf hF; /-> a : ℕ;  ha : a < 3;  this✝ : lo (kid b) a ≤ lo b a ∧ hi b a ≤ hi (kid b + 1) a ∧ if a = axis b then lo (kid b + 1) a ≤ hi (kid b) a else hi b a ≤ hi (kid b) a ∧ lo (kid b + 1) a ≤ lo b a;  this : lo b a ≤ v a ∧ v a ≤ hi b a  ⊢ lo (kid b + 1) a ≤ v a ∧ v a ≤ hi (kid b + 1) a -/ grind
  obtain ⟨r0, r1⟩ := hr (4 * fam + q) (by omega)
  --> r0 : root (4 * fam + q) = 4 * fam + q;  r1 : ∀ a < 3, lo (4 * fam + q) a ≤ 0 ∧ 1 ≤ hi (4 * fam + q) a
  obtain ⟨b, hb, a3, rb, vb⟩ := down NN (4 * fam + q) (by omega) (by omega) fun a ha => ⟨(r1 a ha).1.trans (hv a ha).1, (hv a ha).2.trans (r1 a ha).2⟩
  --> b : ℕ;  hb : b < NN;  a3 : axis b = 3;  rb : root b = root (4 * fam + q)
  --> vb : ∀ a < 3, lo b a ≤ v a ∧ v a ≤ hi b a
  refine ⟨b, hb, nonneg_of_mul_nonneg_right (((leaf b hb a3 (by omega)).pos vb).trans_eq ?_) (pow_pos t0 n)⟩
  --> ⊢ ev (n + 1) (fun i j k => ∑ e ∈ range 4, w b e * chart n (root b % 4) (F e) i j k) (v 0) (v 1) (v 2) = t ^ n * …
  rw [show root b % 4 = q by omega, mul_sum, sum_congr rfl fun e he => by rw [mul_left_comm, ← ht n _ (hF e (mem_range.1 he)) hN]]
  --> ⊢ ev (n + 1) (fun i j k => ∑ e ∈ range 4, w b e * chart n q (F e) i j k) (v 0) (v 1) (v 2) = ∑ e ∈ range 4, w b e * ev (n + 1) (chart n q (F e)) (v 0) (v 1) (v 2)
  simp only [ev, mul_sum, sum_mul, mul_assoc]; symm
  --> ⊢ ∑ x ∈ range 4, ∑ x_1 ∈ range (n + 1), ∑ x_2 ∈ range (n + 1), ∑ i ∈ range (n + 1), w b x * (chart n q (F x) x_1 x_2 i * (v 0 ^ x_1 * (v 1 ^ x_2 * v 2 ^ i))) = ∑ x ∈ range (n + 1), ∑ x_1 ∈ range (n + 1), ∑ x_2 ∈ range (n + 1), ∑ x_3 ∈ range 4, w b x_3 * (chart n q (F x_3) x x_1 x_2 * (v 0 ^ x * (v 1 ^ x_1 * v 2 ^ x_2)))
  iterate 2 rw [sum_comm]; refine sum_congr rfl fun _ _ => ?_
  --> x✝² : x✝³ ∈ range (n + 1);  x✝ : x✝¹ ∈ range (n + 1)
  --> ⊢ ∑ x ∈ range 4, ∑ i ∈ range (n + 1), w b x * (chart n q (F x) x✝³ x✝¹ i * (v 0 ^ x✝³ * (v 1 ^ x✝¹ * v 2 ^ i))) = ∑ x ∈ range (n + 1), ∑ x_1 ∈ range 4, w b x_1 * (chart n q (F x_1) x✝³ x✝¹ x * (v 0 ^ x✝³ * (v 1 ^ x✝¹ * v 2 ^ x)))
  exact sum_comm

def x1 (p : X) : ℝ := (r12 p + r13 p - r23 p) / 2
def x2 (p : X) : ℝ := (r12 p - r13 p + r23 p) / 2
def x3 (p : X) : ℝ := (r13 p + r23 p - r12 p) / 2
def Ev (N : ℕ) (c : Co) (p : X) : ℝ := ev N c (x1 p) (x2 p) (x3 p)
lemma x_nonneg (p : X) : 0 ≤ x1 p ∧ 0 ≤ x2 p ∧ 0 ≤ x3 p := by
  obtain ⟨a, b, c⟩ := tri p
  --> a : r23 p ≤ r12 p + r13 p;  b : r13 p ≤ r12 p + r23 p;  c : r12 p ≤ r13 p + r23 p
  unfold x1 x2 x3; /-> ⊢ 0 ≤ (r12 p + r13 p - r23 p) / 2 ∧ 0 ≤ (r12 p - r13 p + r23 p) / 2 ∧ 0 ≤ (r13 p + r23 p - r12 p) / 2 -/ refine ⟨?_, ?_, ?_⟩ <;> linarith
lemma r_eq (p : X) : r12 p = x1 p + x2 p ∧ r13 p = x1 p + x3 p ∧ r23 p = x2 p + x3 p := by
  unfold x1 x2 x3; /-> ⊢ r12 p = (r12 p + r13 p - r23 p) / 2 + (r12 p - r13 p + r23 p) / 2 ∧ r13 p = (r12 p + r13 p - r23 p) / 2 + (r13 p + r23 p - r12 p) / 2 ∧ r23 p = (r12 p - r13 p + r23 p) / 2 + (r13 p + r23 p - r12 p) / 2 -/ refine ⟨?_, ?_, ?_⟩ <;> ring

lemma jet_lin (P : Par) (f : X → ℝ) (a b c : ℝ) (h : ∀ p, f p = a * r12 p + b * r13 p + c * r23 p) : Jet P f (fun _ => (a, b, c))
    fun p => a * (2 / r12 p) + b * (2 * (P.k1 + P.k3) / r13 p) + c * (2 * (1 - P.k1 + P.k3) / r23 p) :=
  ((((jet12 P).smul a).add ((jet13 P).smul b)).add ((jet23 P).smul c)).congr (by simp [h])
lemma jet_x (P : Par) : (∃ l, Jet P x1 (fun _ => (1 / 2, 1 / 2, -1 / 2)) l) ∧ (∃ l, Jet P x2 (fun _ => (1 / 2, -1 / 2, 1 / 2)) l) ∧
    ∃ l, Jet P x3 (fun _ => (-1 / 2, 1 / 2, 1 / 2)) l :=
  ⟨⟨_, jet_lin P _ _ _ _ fun p => by rw [x1]; ring⟩, ⟨_, jet_lin P _ _ _ _ fun p => by rw [x2]; ring⟩, _, jet_lin P _ _ _ _ fun p => by rw [x3]; /-> ⊢ (r13 p + r23 p - r12 p) / 2 = -1 / 2 * r12 p + 1 / 2 * r13 p + 1 / 2 * r23 p -/ ring⟩
lemma sm_x : Sm x1 ∧ Sm x2 ∧ Sm x3 := by
  obtain ⟨⟨_, a⟩, ⟨_, b⟩, _, c⟩ := jet_x ⟨0, 0, 0⟩; /-> w✝² : X → ℝ;  a : Jet { k1 := 0, k3 := 0, Z := 0 } x1 (fun x => (1 / 2, 1 / 2, -1 / 2)) w✝²;  w✝¹ : X → ℝ;  b : Jet { k1 := 0, k3 := 0, Z := 0 } x2 (fun x => (1 / 2, -1 / 2, 1 / 2)) w✝¹;  w✝ : X → ℝ;  c : Jet { k1 := 0, k3 := 0, Z := 0 } x3 (fun x => (-1 / 2, 1 / 2, 1 / 2)) w✝ -/ exact ⟨a.sm, b.sm, c.sm⟩
lemma sm_Ev (N c) : Sm (Ev N c) := by
  unfold Ev ev
  --> ⊢ Sm fun p => ∑ i ∈ range N, ∑ j ∈ range N, ∑ k ∈ range N, c i j k * (x1 p ^ i * x2 p ^ j * x3 p ^ k)
  exact Sm.sum _ fun i => Sm.sum _ fun j => Sm.sum _ fun k p hp => contDiffAt_const.mul ((((sm_x.1 p hp).pow i).mul ((sm_x.2.1 p hp).pow j)).mul ((sm_x.2.2 p hp).pow k))

lemma pd_Ev (h : Deg (n + 1) c) (hN : n + 1 < N) {p : X} (hp : p ∈ Om) (i : Ix) :
    pd i (Ev N c) p = Ev N (d1 n c) p * pd i x1 p + Ev N (d2 n c) p * pd i x2 p + Ev N (d3 n c) p * pd i x3 p := by
  have : HasFDerivAt (Ev N c) _ p := .fun_sum (u := range N) fun i _ => .fun_sum (u := range N) fun j _ => .fun_sum (u := range N) fun k _ =>
    ((((sm_x.1.d hp).hasFDerivAt.pow i).fun_mul ((sm_x.2.1.d hp).hasFDerivAt.pow j)).fun_mul ((sm_x.2.2.d hp).hasFDerivAt.pow k)).const_mul (c i j k)
  --> this : HasFDerivAt (Ev N c) (∑ i ∈ range N, ∑ i_1 ∈ range N, ∑ i_2 ∈ range N, c i i_1 i_2 • ((x1 p ^ i * x2 p ^ i_1) • (i_2 • x3 p ^ (i_2 - 1)) • fderiv ℝ x3 p + x3 p ^ i_2 • (x1 p ^ i • (i_1 • x2 p ^ (i_1 - 1)) • fderiv ℝ x2 p + x2 p ^ i_1 • (i • x1 p ^ (i - 1)) • fderiv ℝ x1 p))) p
  have sh (F : ℕ → ℝ) (h0 : F 0 = 0) (h1 : F N = 0) : ∑ i ∈ range N, F i = ∑ i ∈ range N, F (i + 1) := by
    simpa [sum_range_succ, h0, h1] using sum_range_succ' F N
  have t (i j k a b e) (u : ℝ) (l : a + b + e = i + j + k + 1) : (if i + j + k ≤ n then u * c a b e else 0) = u * c a b e :=
    ite_eq_left_iff.2 fun _ => by simp [h a b e (by omega)]
  have e1 : Ev N (d1 n c) p = ∑ i ∈ range N, ∑ j ∈ range N, ∑ k ∈ range N, i * c i j k * (x1 p ^ (i - 1) * x2 p ^ j * x3 p ^ k) := by
    rw [Ev, ev]; symm
    --> ⊢ … = ∑ i ∈ range N, ∑ j ∈ range N, ∑ k ∈ range N, d1 n c i j k * (x1 p ^ i * x2 p ^ j * x3 p ^ k)
    rw [sh _ (by simp) (sum_eq_zero fun j _ => sum_eq_zero fun k _ => by simp [h N j k (by omega)])]
    --> ⊢ ∑ i ∈ range N, ∑ j ∈ range N, ∑ k ∈ range N, ↑(i + 1) * c (i + 1) j k * (x1 p ^ (i + 1 - 1) * x2 p ^ j * x3 p ^ k) = …
    exact sum_congr rfl fun i _ => sum_congr rfl fun j _ => sum_congr rfl fun k _ => by rw [d1, trunc, t _ _ _ _ _ _ _ (by omega)]; /-> i : ℕ;  x✝² : i ∈ range N;  j : ℕ;  x✝¹ : j ∈ range N;  k : ℕ;  x✝ : k ∈ range N  ⊢ … = ↑(i + 1) * c (i + 1) j k * (x1 p ^ i * x2 p ^ j * x3 p ^ k) -/ rfl
  have e2 : Ev N (d2 n c) p = ∑ i ∈ range N, ∑ j ∈ range N, ∑ k ∈ range N, j * c i j k * (x1 p ^ i * x2 p ^ (j - 1) * x3 p ^ k) := by
    rw [Ev, ev]
    --> ⊢ ∑ i ∈ range N, ∑ j ∈ range N, ∑ k ∈ range N, d2 n c i j k * (x1 p ^ i * x2 p ^ j * x3 p ^ k) = …
    refine sum_congr rfl fun i _ => Eq.symm ?_
    --> i : ℕ;  x✝ : i ∈ range N
    --> ⊢ … = ∑ j ∈ range N, ∑ k ∈ range N, d2 n c i j k * (x1 p ^ i * x2 p ^ j * x3 p ^ k)
    rw [sh _ (by simp) (sum_eq_zero fun k _ => by simp [h i N k (by omega)])]
    --> ⊢ ∑ i_1 ∈ range N, ∑ k ∈ range N, ↑(i_1 + 1) * c i (i_1 + 1) k * (x1 p ^ i * x2 p ^ (i_1 + 1 - 1) * x3 p ^ k) = …
    exact sum_congr rfl fun j _ => sum_congr rfl fun k _ => by rw [d2, trunc, t _ _ _ _ _ _ _ (by omega)]; /-> j : ℕ;  x✝¹ : j ∈ range N;  k : ℕ;  x✝ : k ∈ range N  ⊢ ↑(j + 1) * c i (j + 1) k * (x1 p ^ i * x2 p ^ (j + 1 - 1) * x3 p ^ k) = ↑(j + 1) * c i (j + 1) k * (x1 p ^ i * x2 p ^ j * x3 p ^ k) -/ rfl
  have e3 : Ev N (d3 n c) p = ∑ i ∈ range N, ∑ j ∈ range N, ∑ k ∈ range N, k * c i j k * (x1 p ^ i * x2 p ^ j * x3 p ^ (k - 1)) := by
    rw [Ev, ev]
    --> ⊢ ∑ i ∈ range N, ∑ j ∈ range N, ∑ k ∈ range N, d3 n c i j k * (x1 p ^ i * x2 p ^ j * x3 p ^ k) = …
    refine sum_congr rfl fun i _ => sum_congr rfl fun j _ => Eq.symm ?_
    --> i : ℕ;  x✝¹ : i ∈ range N;  j : ℕ;  x✝ : j ∈ range N
    --> ⊢ … = ∑ k ∈ range N, d3 n c i j k * (x1 p ^ i * x2 p ^ j * x3 p ^ k)
    rw [sh _ (by simp) (by simp [h i j N (by omega)])]
    --> ⊢ ∑ i_1 ∈ range N, ↑(i_1 + 1) * c i j (i_1 + 1) * (x1 p ^ i * x2 p ^ j * x3 p ^ (i_1 + 1 - 1)) = …
    exact sum_congr rfl fun k _ => by rw [d3, trunc, t _ _ _ _ _ _ _ (by omega)]; /-> k : ℕ;  x✝ : k ∈ range N  ⊢ ↑(k + 1) * c i j (k + 1) * (x1 p ^ i * x2 p ^ j * x3 p ^ (k + 1 - 1)) = ↑(k + 1) * c i j (k + 1) * (x1 p ^ i * x2 p ^ j * x3 p ^ k) -/ rfl
  simp only [e1, e2, e3, pd, this.fderiv, ContinuousLinearMap.sum_apply, sum_mul, ← sum_add_distrib]
  exact sum_congr rfl fun i _ => sum_congr rfl fun j _ => sum_congr rfl fun k _ => by simp; /-> i : ℕ;  x✝² : i ∈ range N;  j : ℕ;  x✝¹ : j ∈ range N;  k : ℕ;  x✝ : k ∈ range N  ⊢ (long) -/ ring

/-- `r12 r13 r23` times the kinetic energy's first-order and second-order parts. -/
def first (k1 k2 k3 x y z a b c : ℝ) : ℝ :=
  (k1 + k2) * ((x + z) * (y + z)) * (a + b - c) + (k1 + k3) * ((x + y) * (y + z)) * (a + c - b) + (k2 + k3) * ((x + y) * (x + z)) * (b + c - a)
def second (x y z aa bb bc cb cc : ℝ) : ℝ := (y + z) * ((x + y + z) * x * aa + y * z * (bb + cc - bc - cb))

set_option maxHeartbeats 400000 in
lemma loc_eq (P : Par) {S : X → ℝ} {D A B C : Co} (hD : Deg (n + 1) D) (hA : Deg (n + 1) A) (hB : Deg (n + 1) B) (hC : Deg (n + 1) C)
    (hN : n + 1 < N) (D0 : ∀ p ∈ Om, Ev N D p ≠ 0)
    (hS : ∀ i, ∀ p ∈ Om, pd i S p = Ev N A p / Ev N D p * pd i x1 p + Ev N B p / Ev N D p * pd i x2 p + Ev N C p / Ev N D p * pd i x3 p)
    {p : X} (hp : p ∈ Om) (H : Co → Co → (ℕ → Co → Co) → ℝ)
    (hH : ∀ F G d, H F G d = Ev N D p * Ev N (d n F) p - Ev N F p * (Ev N (d n D) p + Ev N G p)) :
    r12 p * r13 p * r23 p * (Ev N D p ^ 2 * (Lap P S p - Gam P S S p)) =
      Ev N D p * first P.k1 (1 - P.k1) P.k3 (x1 p) (x2 p) (x3 p) (Ev N A p) (Ev N B p) (Ev N C p) +
      (P.k1 * second (x1 p) (x2 p) (x3 p) (H A A d1) (H B B d2) (H B C d3) (H C B d2) (H C C d3) +
      (1 - P.k1) * second (x2 p) (x1 p) (x3 p) (H B B d2) (H A A d1) (H A C d3) (H C A d1) (H C C d3) +
      P.k3 * second (x3 p) (x1 p) (x2 p) (H C C d3) (H A A d1) (H A B d2) (H B A d1) (H B B d2)) := by
  have s (F) : Sm fun p => Ev N F p / Ev N D p := (sm_Ev N F).div (sm_Ev N D) D0
  have h0 := D0 p hp
  --> h0 : Ev N D p ≠ 0
  have q (F i) : pd i (fun p => Ev N F p / Ev N D p) p = (pd i (Ev N F) p - Ev N F p / Ev N D p * pd i (Ev N D) p) / Ev N D p := by
    rw [← pd_congr (fun p hp => div_mul_cancel₀ (Ev N F p) (D0 p hp)) hp, pd_mul (s F) (sm_Ev N D) hp]; field_simp; /-> ⊢ … * Ev N D p ^ 2 = Ev N F p * pd i (Ev N D) p + pd i (fun p => Ev N F p / Ev N D p) p * Ev N D p ^ 2 - Ev N F p * pd i (Ev N D) p -/ ring
  have e : Ev N D p ^ 2 * (Lap P S p - Gam P S S p) = Ev N D p * (Ev N A p * Lap P x1 p + Ev N B p * Lap P x2 p + Ev N C p * Lap P x3 p) +
      (H A A d1 * Gam P x1 x1 p + H B B d2 * Gam P x2 x2 p + H C C d3 * Gam P x3 x3 p + (H A B d2 + H B A d1) * Gam P x1 x2 p +
      (H A C d3 + H C A d1) * Gam P x1 x3 p + (H B C d3 + H C B d2) * Gam P x2 x3 p) := by
    simp only [Lap, Gam, mul_sum, ← sum_add_distrib, ← sum_sub_distrib]
    refine sum_congr rfl fun i _ => ?_
    --> i : Ix;  x✝ : i ∈ univ  ⊢ (long)
    obtain ⟨a, b, c⟩ := sm_x
    --> a : Sm x1;  b : Sm x2;  c : Sm x3  ⊢ (long)
    rw [pd_congr (hS i) hp, pd_add (((s A).mul (a.pd i)).add ((s B).mul (b.pd i))) ((s C).mul (c.pd i)) hp,
      pd_add ((s A).mul (a.pd i)) ((s B).mul (b.pd i)) hp, pd_mul (s A) (a.pd i) hp, pd_mul (s B) (b.pd i) hp, pd_mul (s C) (c.pd i) hp]
    simp only [q, hH, hS i p hp, pd_Ev hD hN hp, pd_Ev hA hN hp, pd_Ev hB hN hp, pd_Ev hC hN hp]
    field_simp; ring
  have a := jet_lin P x1 (1 / 2) (1 / 2) (-1 / 2) fun p => by rw [x1]; ring
  --> a : Jet P x1 (fun x => (1 / 2, 1 / 2, -1 / 2)) fun p => 1 / 2 * (2 / r12 p) + 1 / 2 * (2 * (P.k1 + P.k3) / r13 p) + -1 / 2 * (2 * (1 - P.k1 + P.k3) / r23 p)
  have b := jet_lin P x2 (1 / 2) (-1 / 2) (1 / 2) fun p => by rw [x2]; ring
  --> b : Jet P x2 (fun x => (1 / 2, -1 / 2, 1 / 2)) fun p => 1 / 2 * (2 / r12 p) + -1 / 2 * (2 * (P.k1 + P.k3) / r13 p) + 1 / 2 * (2 * (1 - P.k1 + P.k3) / r23 p)
  have c := jet_lin P x3 (-1 / 2) (1 / 2) (1 / 2) fun p => by rw [x3]; ring
  --> c : Jet P x3 (fun x => (-1 / 2, 1 / 2, 1 / 2)) fun p => -1 / 2 * (2 / r12 p) + 1 / 2 * (2 * (P.k1 + P.k3) / r13 p) + 1 / 2 * (2 * (1 - P.k1 + P.k3) / r23 p)
  rw [e, a.lap p hp, b.lap p hp, c.lap p hp, a.gam a hp, a.gam b hp, a.gam c hp, b.gam b hp, b.gam c hp, c.gam c hp, mul_add]
  obtain ⟨h1, h2, h3⟩ := hp
  --> h1 : 0 < r12 p;  h2 : 0 < r13 p;  h3 : 0 < r23 p  ⊢ (long)
  simp only [first, second, met, x1, x2, x3]
  congr 1 <;> field_simp <;> ring

def ww (l1 l2 l3 : ℝ) (p : X) : ℝ := 1 + l1 * x1 p + l2 * x2 p + l3 * x3 p
def sx (p : X) : ℝ := x1 p + x2 p + x3 p
lemma sx_pos {p} (hp : p ∈ Om) : 0 < sx p := by unfold sx; /-> ⊢ 0 < x1 p + x2 p + x3 p -/ linarith [hp.1, (r_eq p).1, (x_nonneg p).2.2]
/-- Minus the logarithm of the rough supersolution. -/
def SS (N d : ℕ) (c : Co) (σ π l1 l2 l3 : ℝ) (p : X) : ℝ := Ev N c p * (σ * ww l1 l2 l3 p ^ d)⁻¹ + π * Real.log (sx p)

lemma SS_spec {d : ℕ} {σ l1 l2 l3 : ℝ} (π : ℝ) (h : 0 < σ ∧ 0 ≤ l1 ∧ 0 ≤ l2 ∧ 0 ≤ l3) (hc : Deg (d + 1) c) (hN : d + 1 < N) :
    (∀ p, 0 < ww l1 l2 l3 p) ∧ Sm (SS N d c σ π l1 l2 l3) ∧ ∀ i, ∀ p ∈ Om,
    let F (e : Co) (l : ℝ) := (sx p * ww l1 l2 l3 p * Ev N e p - d * l * (sx p * Ev N c p) + π * (σ * ww l1 l2 l3 p ^ d * ww l1 l2 l3 p)) /
      (σ * ww l1 l2 l3 p ^ d * (sx p * ww l1 l2 l3 p))
    pd i (SS N d c σ π l1 l2 l3) p = F (d1 d c) l1 * pd i x1 p + F (d2 d c) l2 * pd i x2 p + F (d3 d c) l3 * pd i x3 p := by
  obtain ⟨h0, h1, h2, h3⟩ := h
  --> h0 : 0 < σ;  h1 : 0 ≤ l1;  h2 : 0 ≤ l2;  h3 : 0 ≤ l3
  have w0 (p) : 0 < ww l1 l2 l3 p := by obtain ⟨a, b, c⟩ := x_nonneg p; unfold ww; /-> hc : Deg (d + 1) c✝;  a : 0 ≤ x1 p;  b : 0 ≤ x2 p;  c : 0 ≤ x3 p  ⊢ 0 < 1 + l1 * x1 p + l2 * x2 p + l3 * x3 p -/ positivity
  obtain ⟨s1, s2, s3⟩ := sm_x
  --> s1 : Sm x1;  s2 : Sm x2;  s3 : Sm x3
  have sw : Sm (ww l1 l2 l3) := (((Sm.const _).add ((Sm.const _).mul s1)).add ((Sm.const _).mul s2)).add ((Sm.const _).mul s3)
  have W0 (p) := (mul_pos h0 (pow_pos (w0 p) d)).ne'
  --> W0 : ∀ (p : X), σ * ww l1 l2 l3 p ^ d ≠ 0
  refine ⟨w0, fun p hp => ((sm_Ev N c p hp).mul ((contDiffAt_const.mul ((sw p hp).pow d)).inv (W0 p))).add
    (contDiffAt_const.mul (((s1.add s2).add s3 p hp).log (sx_pos hp).ne')), fun i p hp => ?_⟩
  --> i : Ix;  p : X;  hp : p ∈ Om
  have a := (s1.d hp).hasFDerivAt
  --> a : HasFDerivAt x1 (fderiv ℝ x1 p) p
  have b := (s2.d hp).hasFDerivAt
  --> b : HasFDerivAt x2 (fderiv ℝ x2 p) p
  have e := (s3.d hp).hasFDerivAt
  --> e : HasFDerivAt x3 (fderiv ℝ x3 p) p
  have dw : HasFDerivAt (ww l1 l2 l3) _ p := (((a.const_mul l1).const_add 1).add (b.const_mul l2)).add (e.const_mul l3)
  --> dw : HasFDerivAt (ww l1 l2 l3) (l1 • fderiv ℝ x1 p + l2 • fderiv ℝ x2 p + l3 • fderiv ℝ x3 p) p
  have ds : HasFDerivAt sx _ p := (a.add b).add e
  --> ds : HasFDerivAt sx (fderiv ℝ x1 p + fderiv ℝ x2 p + fderiv ℝ x3 p) p
  have s0 := sx_pos hp
  --> s0 : 0 < sx p
  have : HasFDerivAt (SS N d c σ π l1 l2 l3) _ p := (((sm_Ev N c).d hp).hasFDerivAt.mul
    ((hasDerivAt_inv (W0 p)).comp_hasFDerivAt p ((dw.pow d).const_mul σ))).add ((ds.log s0.ne').const_mul π)
  --> this : HasFDerivAt (SS N d c σ π l1 l2 l3) (Ev N c p • -((σ * ww l1 l2 l3 p ^ d) ^ 2)⁻¹ • σ • (d • ww l1 l2 l3 p ^ (d - 1)) • (l1 • fderiv ℝ x1 p + l2 • fderiv ℝ x2 p + l3 • fderiv ℝ x3 p) + (Inv.inv ∘ fun y => σ * ww l1 l2 l3 y ^ d) p • fderiv ℝ (Ev N c) p + π • (sx p)⁻¹ • (fderiv ℝ x1 p + fderiv ℝ x2 p + fderiv ℝ x3 p)) p
  have k := pd_Ev hc hN hp i
  --> k : pd i (Ev N c) p = Ev N (d1 d c) p * pd i x1 p + Ev N (d2 d c) p * pd i x2 p + Ev N (d3 d c) p * pd i x3 p
  have w0 := w0 p
  --> w0 : 0 < ww l1 l2 l3 p
  have pw : d * ww l1 l2 l3 p ^ (d - 1) = d * ww l1 l2 l3 p ^ d / ww l1 l2 l3 p := by cases d <;> simp [pow_succ]; field_simp
  simp only [pd, this.fderiv] at k ⊢
  --> k : (fderiv ℝ (Ev N c) p) (dir i) = Ev N (d1 d c) p * (fderiv ℝ x1 p) (dir i) + Ev N (d2 d c) p * (fderiv ℝ x2 p) (dir i) + Ev N (d3 d c) p * (fderiv ℝ x3 p) (dir i)
  --> ⊢ (long)
  simp [k, pw]; field_simp; ring

lemma log_upper {s s0 : ℝ} (h : 0 < s) (h0 : 0 < s0) : Real.log s ≤ Real.log s0 - 1 + s / s0 := by
  have := Real.log_le_sub_one_of_pos (div_pos h h0); rw [Real.log_div h.ne' h0.ne'] at this; /-> this : Real.log s - Real.log s0 ≤ s / s0 - 1 -/ linarith

lemma leaf_below {W s s0 π q e : ℝ} (hW : 0 < W) (hs : 0 < s) (h0 : 0 < s0) (hπ : 0 ≤ π)
    (h : 0 ≤ W * q - 2 * e + 2 * π * (1 - Real.log s0) * W - 2 * π / s0 * (s * W)) : 2 * (e * W⁻¹ + π * Real.log s) ≤ q := by
  have k : 0 ≤ q - 2 * (e * W⁻¹ + π * (Real.log s0 - 1 + s / s0)) := nonneg_of_mul_nonneg_right (h.trans_eq (by field_simp; ring)) hW
  linarith [mul_le_mul_of_nonneg_left (log_upper hs h0) hπ]

lemma leaf_energy {W w s s0 π q e a b c D γ lam y0 cw U : ℝ} (hW : 0 < W) (hw : 0 < w) (hs : 0 < s) (h0 : 0 < s0 ∧ 0 ≤ lam ∧ lam ≤ Real.exp y0)
    (hπ : 0 ≤ π) (hr : 0 < a ∧ 0 < b ∧ 0 < c) (hD : 0 < D) (hγ : 0 ≤ γ)
    (h : 0 ≤ D * (a * b * c * ((W * (s * w)) ^ 2 * U) - cw * a * (W * (s * w)) ^ 2) + 1.6 * γ * D * lam * (a * b * c * w * (W * (s * w))) *
      ((1 - y0 + 2 * π * (Real.log s0 + 1)) * (s * W) - s * (W * q - 2 * e) - 2 * π * s0 * W)) :
    cw / (b * c) ≤ U + 1.6 * γ * Real.exp (2 * (e * W⁻¹ + π * Real.log s) - q) := by
  obtain ⟨h0, l0, l1⟩ := h0
  --> h0 : 0 < s0;  l0 : 0 ≤ lam;  l1 : lam ≤ Real.exp y0
  obtain ⟨ha, hb, hc⟩ := hr
  --> ha : 0 < a;  hb : 0 < b;  hc : 0 < c
  have k : 0 ≤ U - cw / (b * c) + 1.6 * γ * (lam * (2 * (e * W⁻¹ + π * (Real.log s0 + 1 - s0 / s)) - q - y0 + 1)) :=
    nonneg_of_mul_nonneg_right (h.trans_eq (by field_simp; ring)) (show 0 < D * (a * b * c) * (W * (s * w)) ^ 2 by positivity)
  have : lam * (2 * (e * W⁻¹ + π * (Real.log s0 + 1 - s0 / s)) - q - y0 + 1) ≤ Real.exp (2 * (e * W⁻¹ + π * Real.log s) - q) := by
    refine ((mul_le_mul_of_nonneg_left (Real.add_one_le_exp _) l0).trans (mul_le_mul_of_nonneg_right l1 (Real.exp_pos _).le)).trans ?_
    --> ⊢ Real.exp y0 * Real.exp (… - y0) ≤ …
    rw [← Real.exp_add, Real.exp_le_exp]; /-> ⊢ y0 + (2 * (e * W⁻¹ + π * (Real.log s0 + 1 - s0 / s)) - q - y0) ≤ 2 * (e * W⁻¹ + π * Real.log s) - q -/ linarith [mul_le_mul_of_nonneg_left (log_upper h0 hs) hπ]
  linarith [mul_le_mul_of_nonneg_left this hγ]

lemma loc_split (P : Par) (S : X → ℝ) {p} (hp : p ∈ Om) (D : ℝ) : r12 p * r13 p * r23 p * (D ^ 2 * Loc P S p) =
    r12 p * r13 p * r23 p * (D ^ 2 * (Lap P S p - Gam P S S p)) + D ^ 2 * ((r12 p - 2) * r13 p * r23 p + 2 * P.Z * r12 p * (r23 p - r13 p)) := by
  obtain ⟨h1, h2, h3⟩ := hp
  --> h1 : 0 < r12 p;  h2 : 0 < r13 p;  h3 : 0 < r23 p
  rw [Loc, Pot]; field_simp; /-> ⊢ D ^ 2 * (r23 p * (r13 p * (r12 p - 2) + r12 p * 2 * P.Z) - r12 p * r13 p * 2 * P.Z + r12 p * r13 p * r23 p * Lap P S p - r12 p * r13 p * r23 p * Gam P S S p) = D ^ 2 * (r12 p * r13 p * r23 p * (Lap P S p - Gam P S S p) + (r13 p * r23 p * (r12 p - 2) + r12 p * 2 * P.Z * (r23 p - r13 p))) -/ ring

end TB
end

/-! ## The rough certificate -/
noncomputable section
namespace TB
open Finset Numerics

lemma deg0 : Deg 11 p0 := deg_trunc _ _
lemma deg1 : Deg 1 p1 := deg_trunc _ _
lemma val1 (p : X) : Ev 30 p1 p = (0 : ℝ) + (1 : ℝ) * x1 p + (0 : ℝ) * x2 p + (0 : ℝ) * x3 p := ev_lin (by decide) (0 : ℝ) (1 : ℝ) (0 : ℝ) (0 : ℝ)
lemma deg2 : Deg 1 p2 := deg_trunc _ _
lemma val2 (p : X) : Ev 30 p2 p = (0 : ℝ) + (0 : ℝ) * x1 p + (1 : ℝ) * x2 p + (0 : ℝ) * x3 p := ev_lin (by decide) (0 : ℝ) (0 : ℝ) (1 : ℝ) (0 : ℝ)
lemma deg3 : Deg 1 p3 := deg_trunc _ _
lemma val3 (p : X) : Ev 30 p3 p = (0 : ℝ) + (0 : ℝ) * x1 p + (0 : ℝ) * x2 p + (1 : ℝ) * x3 p := ev_lin (by decide) (0 : ℝ) (0 : ℝ) (0 : ℝ) (1 : ℝ)
lemma deg4 : Deg 1 p4 := deg_trunc _ _
lemma val4 (p : X) : Ev 30 p4 p = (0 : ℝ) + (0 : ℝ) * x1 p + (1 : ℝ) * x2 p + (1 : ℝ) * x3 p := ev_lin (by decide) (0 : ℝ) (0 : ℝ) (1 : ℝ) (1 : ℝ)
lemma deg5 : Deg 1 p5 := deg_trunc _ _
lemma val5 (p : X) : Ev 30 p5 p = (0 : ℝ) + (1 : ℝ) * x1 p + (0 : ℝ) * x2 p + (1 : ℝ) * x3 p := ev_lin (by decide) (0 : ℝ) (1 : ℝ) (0 : ℝ) (1 : ℝ)
lemma deg6 : Deg 1 p6 := deg_trunc _ _
lemma val6 (p : X) : Ev 30 p6 p = (0 : ℝ) + (1 : ℝ) * x1 p + (1 : ℝ) * x2 p + (0 : ℝ) * x3 p := ev_lin (by decide) (0 : ℝ) (1 : ℝ) (1 : ℝ) (0 : ℝ)
lemma deg7 : Deg 1 p7 := deg_trunc _ _
lemma val7 (p : X) : Ev 30 p7 p = (0 : ℝ) + (1 : ℝ) * x1 p + (1 : ℝ) * x2 p + (1 : ℝ) * x3 p := ev_lin (by decide) (0 : ℝ) (1 : ℝ) (1 : ℝ) (1 : ℝ)
lemma deg8 : Deg 1 p8 := deg_trunc _ _
lemma val8 (p : X) : Ev 30 p8 p = (1 : ℝ) + (la : ℝ) * x1 p + (lb : ℝ) * x2 p + (lc : ℝ) * x3 p := ev_lin (by decide) (1 : ℝ) (la : ℝ) (lb : ℝ) (lc : ℝ)
lemma deg9 : Deg 1 p9 := deg_trunc _ _
lemma val9 (p : X) : Ev 30 p9 p = (sig : ℝ) + (sig * la : ℝ) * x1 p + (sig * lb : ℝ) * x2 p + (sig * lc : ℝ) * x3 p := ev_lin (by decide) (sig : ℝ) (sig * la : ℝ) (sig * lb : ℝ) (sig * lc : ℝ)
lemma deg10 : Deg 2 p10 := deg_trunc _ _
lemma val10 (p : X) : Ev 30 p10 p = Ev 30 p8 p * Ev 30 p9 p := ev_mul (l := 2) deg8 deg9 rfl (by decide)

-- Left out here: 25 repetitive declarations (deg11, val11, deg12, …, deg23).
lemma val23 (p : X) : Ev 30 p23 p = Ev 30 (d1 10 p0) p := rfl
lemma deg24 : Deg 12 p24 := deg_trunc _ _
lemma val24 (p : X) : Ev 30 p24 p = Ev 30 p19 p * Ev 30 p23 p := ev_mul (l := 12) deg19 deg23 rfl (by decide)
lemma deg25 : Deg 12 p25 := Deg.add (deg24.mono (by decide)) (deg21.mono (by decide)) _ _
lemma val25 (p : X) : Ev 30 p25 p = (1 : ℝ) * Ev 30 p24 p + (-(10 * la) : ℝ) * Ev 30 p21 p := ev_add _ p24 _ p21
lemma deg26 : Deg 12 p26 := Deg.add (deg25.mono (by decide)) (deg22.mono (by decide)) _ _
lemma val26 (p : X) : Ev 30 p26 p = (1 : ℝ) * Ev 30 p25 p + (pw : ℝ) * Ev 30 p22 p := ev_add _ p25 _ p22
lemma deg27 : Deg 10 p27 := deg_trunc _ _
lemma val27 (p : X) : Ev 30 p27 p = Ev 30 (d2 10 p0) p := rfl
lemma deg28 : Deg 12 p28 := deg_trunc _ _
lemma val28 (p : X) : Ev 30 p28 p = Ev 30 p19 p * Ev 30 p27 p := ev_mul (l := 12) deg19 deg27 rfl (by decide)
lemma deg29 : Deg 12 p29 := Deg.add (deg28.mono (by decide)) (deg21.mono (by decide)) _ _
lemma val29 (p : X) : Ev 30 p29 p = (1 : ℝ) * Ev 30 p28 p + (-(10 * lb) : ℝ) * Ev 30 p21 p := ev_add _ p28 _ p21
lemma deg30 : Deg 12 p30 := Deg.add (deg29.mono (by decide)) (deg22.mono (by decide)) _ _
lemma val30 (p : X) : Ev 30 p30 p = (1 : ℝ) * Ev 30 p29 p + (pw : ℝ) * Ev 30 p22 p := ev_add _ p29 _ p22
lemma deg31 : Deg 10 p31 := deg_trunc _ _
lemma val31 (p : X) : Ev 30 p31 p = Ev 30 (d3 10 p0) p := rfl
lemma deg32 : Deg 12 p32 := deg_trunc _ _
lemma val32 (p : X) : Ev 30 p32 p = Ev 30 p19 p * Ev 30 p31 p := ev_mul (l := 12) deg19 deg31 rfl (by decide)
lemma deg33 : Deg 12 p33 := Deg.add (deg32.mono (by decide)) (deg21.mono (by decide)) _ _
lemma val33 (p : X) : Ev 30 p33 p = (1 : ℝ) * Ev 30 p32 p + (-(10 * lc) : ℝ) * Ev 30 p21 p := ev_add _ p32 _ p21
lemma deg34 : Deg 12 p34 := Deg.add (deg33.mono (by decide)) (deg22.mono (by decide)) _ _
lemma val34 (p : X) : Ev 30 p34 p = (1 : ℝ) * Ev 30 p33 p + (pw : ℝ) * Ev 30 p22 p := ev_add _ p33 _ p22
lemma deg35 : Deg 11 p35 := deg_trunc _ _
lemma val35 (p : X) : Ev 30 p35 p = Ev 30 (d1 11 p20) p := rfl
lemma deg36 : Deg 12 p36 := Deg.add (deg35.mono (by decide)) (deg26.mono (by decide)) _ _
lemma val36 (p : X) : Ev 30 p36 p = (1 : ℝ) * Ev 30 p35 p + (1 : ℝ) * Ev 30 p26 p := ev_add _ p35 _ p26
lemma deg37 : Deg 11 p37 := deg_trunc _ _
lemma val37 (p : X) : Ev 30 p37 p = Ev 30 (d2 11 p20) p := rfl
lemma deg38 : Deg 12 p38 := Deg.add (deg37.mono (by decide)) (deg30.mono (by decide)) _ _
lemma val38 (p : X) : Ev 30 p38 p = (1 : ℝ) * Ev 30 p37 p + (1 : ℝ) * Ev 30 p30 p := ev_add _ p37 _ p30
lemma deg39 : Deg 11 p39 := deg_trunc _ _
lemma val39 (p : X) : Ev 30 p39 p = Ev 30 (d3 11 p20) p := rfl
lemma deg40 : Deg 12 p40 := Deg.add (deg39.mono (by decide)) (deg34.mono (by decide)) _ _
lemma val40 (p : X) : Ev 30 p40 p = (1 : ℝ) * Ev 30 p39 p + (1 : ℝ) * Ev 30 p34 p := ev_add _ p39 _ p34
lemma deg41 : Deg 11 p41 := deg_trunc _ _
lemma val41 (p : X) : Ev 30 p41 p = Ev 30 (d1 11 p26) p := rfl
lemma deg42 : Deg 23 p42 := deg_trunc _ _
lemma val42 (p : X) : Ev 30 p42 p = Ev 30 p20 p * Ev 30 p41 p := ev_mul (l := 23) deg20 deg41 rfl (by decide)
lemma deg43 : Deg 24 p43 := deg_trunc _ _
lemma val43 (p : X) : Ev 30 p43 p = Ev 30 p26 p * Ev 30 p36 p := ev_mul (l := 24) deg26 deg36 rfl (by decide)
lemma deg44 : Deg 24 p44 := Deg.add (deg42.mono (by decide)) (deg43.mono (by decide)) _ _
lemma val44 (p : X) : Ev 30 p44 p = (1 : ℝ) * Ev 30 p42 p + (-1 : ℝ) * Ev 30 p43 p := ev_add _ p42 _ p43

-- Left out here: 145 repetitive declarations (deg45, val45, deg46, …, deg117).
lemma val117 (p : X) : Ev 30 p117 p = (Den : ℝ) * Ev 30 p80 p + (-(2 * Den) : ℝ) * Ev 30 p79 p := ev_add _ p80 _ p79
lemma deg118 : Deg 3 p118 := Deg.add (deg117.mono (by decide)) (deg78.mono (by decide)) _ _
lemma val118 (p : X) : Ev 30 p118 p = (1 : ℝ) * Ev 30 p117 p + (2 * ZD : ℝ) * Ev 30 p78 p := ev_add _ p117 _ p78
lemma deg119 : Deg 3 p119 := Deg.add (deg118.mono (by decide)) (deg77.mono (by decide)) _ _
lemma val119 (p : X) : Ev 30 p119 p = (1 : ℝ) * Ev 30 p118 p + (-(2 * ZD) : ℝ) * Ev 30 p77 p := ev_add _ p118 _ p77
lemma deg120 : Deg 3 p120 := Deg.add (deg119.mono (by decide)) (deg6.mono (by decide)) _ _
lemma val120 (p : X) : Ev 30 p120 p = (1 : ℝ) * Ev 30 p119 p + (-(Den * cw) : ℝ) * Ev 30 p6 p := ev_add _ p119 _ p6
lemma deg121 : Deg 15 p121 := deg_trunc _ _
lemma val121 (p : X) : Ev 30 p121 p = Ev 30 p20 p * Ev 30 p120 p := ev_mul (l := 15) deg20 deg120 rfl (by decide)
lemma deg122 : Deg 14 p122 := Deg.add (deg83.mono (by decide)) (deg95.mono (by decide)) _ _
lemma val122 (p : X) : Ev 30 p122 p = (Kb + Kc : ℝ) * Ev 30 p83 p + (Kc + Ka : ℝ) * Ev 30 p95 p := ev_add _ p83 _ p95
lemma deg123 : Deg 14 p123 := Deg.add (deg122.mono (by decide)) (deg107.mono (by decide)) _ _
lemma val123 (p : X) : Ev 30 p123 p = (1 : ℝ) * Ev 30 p122 p + (Ka + Kb : ℝ) * Ev 30 p107 p := ev_add _ p122 _ p107
lemma deg124 : Deg 15 p124 := Deg.add (deg123.mono (by decide)) (deg121.mono (by decide)) _ _
lemma val124 (p : X) : Ev 30 p124 p = (1 : ℝ) * Ev 30 p123 p + (1 : ℝ) * Ev 30 p121 p := ev_add _ p123 _ p121
lemma deg125 : Deg 27 p125 := deg_trunc _ _
lemma val125 (p : X) : Ev 30 p125 p = Ev 30 p20 p * Ev 30 p124 p := ev_mul (l := 27) deg20 deg124 rfl (by decide)
lemma deg126 : Deg 27 p126 := Deg.add (deg92.mono (by decide)) (deg104.mono (by decide)) _ _
lemma val126 (p : X) : Ev 30 p126 p = (Ka : ℝ) * Ev 30 p92 p + (Kb : ℝ) * Ev 30 p104 p := ev_add _ p92 _ p104
lemma deg127 : Deg 27 p127 := Deg.add (deg126.mono (by decide)) (deg116.mono (by decide)) _ _
lemma val127 (p : X) : Ev 30 p127 p = (1 : ℝ) * Ev 30 p126 p + (Kc : ℝ) * Ev 30 p116 p := ev_add _ p126 _ p116
lemma deg128 : Deg 27 p128 := Deg.add (deg127.mono (by decide)) (deg125.mono (by decide)) _ _
lemma val128 (p : X) : Ev 30 p128 p = (1 : ℝ) * Ev 30 p127 p + (1 : ℝ) * Ev 30 p125 p := ev_add _ p127 _ p125
lemma deg129 : Deg 2 p129 := deg_trunc _ _
lemma val129 (p : X) : Ev 30 p129 p = Ev 30 p4 p * Ev 30 p4 p := ev_mul (l := 2) deg4 deg4 rfl (by decide)
lemma deg130 : Deg 2 p130 := deg_trunc _ _
lemma val130 (p : X) : Ev 30 p130 p = Ev 30 p5 p * Ev 30 p5 p := ev_mul (l := 2) deg5 deg5 rfl (by decide)
lemma deg131 : Deg 2 p131 := deg_trunc _ _
lemma val131 (p : X) : Ev 30 p131 p = Ev 30 p6 p * Ev 30 p6 p := ev_mul (l := 2) deg6 deg6 rfl (by decide)
lemma deg132 : Deg 2 p132 := Deg.add (deg129.mono (by decide)) (deg130.mono (by decide)) _ _
lemma val132 (p : X) : Ev 30 p132 p = (qa : ℝ) * Ev 30 p129 p + (qb : ℝ) * Ev 30 p130 p := ev_add _ p129 _ p130
lemma deg133 : Deg 2 p133 := Deg.add (deg132.mono (by decide)) (deg131.mono (by decide)) _ _
lemma val133 (p : X) : Ev 30 p133 p = (1 : ℝ) * Ev 30 p132 p + (qc : ℝ) * Ev 30 p131 p := ev_add _ p132 _ p131
lemma deg134 : Deg 12 p134 := deg_trunc _ _
lemma val134 (p : X) : Ev 30 p134 p = Ev 30 p18 p * Ev 30 p133 p := ev_mul (l := 12) deg18 deg133 rfl (by decide)
lemma deg135 : Deg 12 p135 := Deg.add (deg134.mono (by decide)) (deg0.mono (by decide)) _ _
lemma val135 (p : X) : Ev 30 p135 p = (1 : ℝ) * Ev 30 p134 p + (-2 : ℝ) * Ev 30 p0 p := ev_add _ p134 _ p0
lemma deg136 : Deg 11 p136 := deg_trunc _ _
lemma val136 (p : X) : Ev 30 p136 p = Ev 30 p7 p * Ev 30 p18 p := ev_mul (l := 11) deg7 deg18 rfl (by decide)
lemma deg137 : Deg 4 p137 := deg_trunc _ _
lemma val137 (p : X) : Ev 30 p137 p = Ev 30 p80 p * Ev 30 p8 p := ev_mul (l := 4) deg80 deg8 rfl (by decide)
lemma deg138 : Deg 16 p138 := deg_trunc _ _
lemma val138 (p : X) : Ev 30 p138 p = Ev 30 p137 p * Ev 30 p20 p := ev_mul (l := 16) deg137 deg20 rfl (by decide)
lemma deg139 : Deg 27 p139 := deg_trunc _ _
lemma val139 (p : X) : Ev 30 p139 p = Ev 30 p138 p * Ev 30 p136 p := ev_mul (l := 27) deg138 deg136 rfl (by decide)
lemma deg140 : Deg 13 p140 := deg_trunc _ _
lemma val140 (p : X) : Ev 30 p140 p = Ev 30 p7 p * Ev 30 p135 p := ev_mul (l := 13) deg7 deg135 rfl (by decide)
lemma deg141 : Deg 29 p141 := deg_trunc _ _
lemma val141 (p : X) : Ev 30 p141 p = Ev 30 p138 p * Ev 30 p140 p := ev_mul (l := 29) deg138 deg140 rfl (by decide)
lemma deg142 : Deg 26 p142 := deg_trunc _ _
lemma val142 (p : X) : Ev 30 p142 p = Ev 30 p138 p * Ev 30 p18 p := ev_mul (l := 26) deg138 deg18 rfl (by decide)

structure RoughFacts : Prop where
  tree : Tree boxes broot baxis bkid blo bhi
  tangent : ∀ b < boxes, 0 < bs b ∧ 0 ≤ bgain b ∧ bgain b ≤ Real.exp (bexp b)
  leaves : ∀ b < boxes, baxis b ≠ 3 ∨ passes (broot b / 4) (degree (broot b / 4)) b = 1

lemma scalars : (0 < sig ∧ 0 ≤ la ∧ 0 ≤ lb ∧ 0 ≤ lc) ∧ 0 ≤ pw ∧ 0 < Den ∧ 0 ≤ gam := by norm_num [kone, kthree, charge, Den, Ka, Kb, Kc, ZD, sig, pw, la, lb, lc, gam, ga, gb, cw, qa, qb, qc]
lemma scalar_eqs : Ka = Den * kone ∧ Kb = Den * (1 - kone) ∧ Kc = Den * kthree ∧ ZD = Den * charge ∧
    qa = gam / (kone * (1 - kone) + kthree) * kone + gb * (ga + gb) ∧ qb = gam / (kone * (1 - kone) + kthree) * (1 - kone) - ga * gb ∧
    qc = gam / (kone * (1 - kone) + kthree) * kthree + ga * (ga + gb) := by norm_num [kone, kthree, charge, Den, Ka, Kb, Kc, ZD, sig, pw, la, lb, lc, gam, ga, gb, cw, qa, qb, qc]

def PR : Par := ⟨kone, kthree, charge⟩
def SR : X → ℝ := SS 30 10 p0 sig pw la lb lc

lemma simple_vals (p : X) : Ev 30 p7 p = sx p ∧ Ev 30 p8 p = ww la lb lc p ∧ Ev 30 p18 p = sig * ww la lb lc p ^ 10 := by
  refine ⟨?_, ?_, ?_⟩ <;> simp only [val7, val8, val9, val10, val11, val12, val13, val14, val15, val16, val17, val18, sx, ww] <;> ring

lemma energy_val {p : X} (hp : p ∈ Om) :
    Ev 30 p128 p = Den * (r12 p * r13 p * r23 p * (Ev 30 p20 p ^ 2 * Loc PR SR p) - cw * r12 p * Ev 30 p20 p ^ 2) := by
  obtain ⟨w0, -, hS⟩ := SS_spec (N := 30) (d := 10) pw scalars.1 deg0 (by decide)
  --> w0 : ∀ (p : X), 0 < ww la lb lc p
  --> hS : ∀ (i : Ix), ∀ p ∈ Om, have F := fun e l => (sx p * ww la lb lc p * Ev 30 e p - ↑10 * l * (sx p * Ev 30 p0 p) + pw * (sig * ww la lb lc p ^ 10 * ww la lb lc p)) / (sig * ww la lb lc p ^ 10 * (sx p * ww la lb lc p)); pd i (SS 30 10 p0 sig pw la lb lc) p = F (d1 10 p0) la * pd i x1 p + F (d2 10 p0) lb * pd i x2 p + F (d3 10 p0) lc * pd i x3 p
  have s0 := scalars.1.1
  --> s0 : 0 < sig
  have := loc_eq (N := 30) (n := 11) PR (S := SR) (D := p20) (A := p26) (B := p30) (C := p34) deg20 deg26 deg30 deg34 (by decide)
    (fun p hp => by have := w0 p; have := sx_pos hp; simp only [val19, val20, val21, val22, val23, val24, val25, val26, val27, val28, val29, val30, val31, val32, val33, val34, simple_vals]; /-> hp✝ : p✝ ∈ Om;  this✝ : 0 < ww la lb lc p;  this : 0 < sx p  ⊢ sig * ww la lb lc p ^ 10 * (sx p * ww la lb lc p) ≠ 0 -/ positivity)
    (fun i p hp => (hS i p hp).trans (by simp only [val19, val20, val21, val22, val23, val24, val25, val26, val27, val28, val29, val30, val31, val32, val33, val34, simple_vals]; push_cast; ring)) hp _ fun _ _ _ => rfl
  rw [loc_split _ _ hp, this]
  simp only [val1, val2, val3, val4, val5, val6, val35, val36, val37, val38, val39, val40, val41, val42, val43, val44, val45, val46, val47, val48, val49, val50, val51, val52, val53, val54, val55, val56, val57, val58, val59, val60, val61, val62, val63, val64, val65, val66, val67, val68, val69, val70, val71, val72, val73, val74, val75, val76, val77, val78, val79, val80, val81, val82, val83, val84, val85, val86, val87, val88, val89, val90, val91, val92, val93, val94, val95, val96, val97, val98, val99, val100, val101, val102, val103, val104, val105, val106, val107, val108, val109, val110, val111, val112, val113, val114, val115, val116, val117, val118, val119, val120, val121, val122, val123, val124, val125, val126, val127, val128, simple_vals, sx, first, second, r_eq p, scalar_eqs, PR]
  ring

lemma RoughFacts.pos (F : RoughFacts) {f : ℕ} (hf : f < 2) (p : X) :
    ∃ b < boxes, 0 ≤ ∑ e ∈ range 4, mix f b e * Ev 30 (family (4 * f + e)) p := by
  obtain ⟨h1, h2, h3⟩ := x_nonneg p
  --> h1 : 0 ≤ x1 p;  h2 : 0 ≤ x2 p;  h3 : 0 ≤ x3 p
  refine F.tree.pos (n := degree f) f hf (fun e => family (4 * f + e)) (mix f) (fun e he => ?_) (by unfold degree; /-> ⊢ (if f = 0 then 29 else 12) < 30 -/ split_ifs <;> decide)
    (fun b hb a r => ?_) h1 h2 h3
  --> e : ℕ;  he : e < 4  ⊢ Deg (degree f) (family (4 * f + e))
  · interval_cases f <;> interval_cases e
    --> hf : 0 < 2;  he : 0 < 4  ⊢ Deg (degree 0) (family (4 * 0 + 0))
    exacts [deg128.mono (by decide), deg139.mono (by decide), deg141.mono (by decide), deg142.mono (by decide), deg135.mono (by decide), deg18.mono (by decide), deg136.mono (by decide), deg18.mono (by decide)]
  --> b : ℕ;  hb : b < boxes;  a : baxis b = 3;  r : broot b / 4 = f
  --> ⊢ BernOk (degree f) (blo b) (bhi b) fun i j k => ∑ e ∈ range 4, mix f b e * chart (degree f) (broot b % 4) (family (4 * f + e)) i j k
  · have := (F.leaves b hb).resolve_left (not_not.2 a)
    --> this : passes (broot b / 4) (degree (broot b / 4)) b = 1
    rw [r] at this
    --> this : passes f (degree f) b = 1
    by_contra h
    --> h : ¬BernOk (degree f) (blo b) (bhi b) fun i j k => ∑ e ∈ range 4, mix f b e * chart (degree f) (broot b % 4) (family (4 * f + e)) i j k
    --> ⊢ False
    exact zero_ne_one ((if_neg h).symm.trans this)

lemma family_eq : family 0 = p128 ∧ family 1 = p139 ∧ family 2 = p141 ∧ family 3 = p142 ∧ family 4 = p135 ∧ family 5 = p18 ∧ family 6 = p136 ∧ family 7 = p18 := ⟨rfl, rfl, rfl, rfl, rfl, rfl, rfl, rfl⟩

lemma RoughFacts.energy (F : RoughFacts) : Sm SR ∧ ∀ p ∈ Om,
    cw / (r13 p * r23 p) ≤ Loc PR SR p + 1.6 * gam * Real.exp (2 * SR p - quad PR gam ga gb p) := by
  obtain ⟨w0, sm, -⟩ := SS_spec (N := 30) (d := 10) pw scalars.1 deg0 (by decide)
  --> w0 : ∀ (p : X), 0 < ww la lb lc p;  sm : Sm (SS 30 10 p0 sig pw la lb lc)
  refine ⟨sm, fun p hp => ?_⟩
  --> p : X;  hp : p ∈ Om
  obtain ⟨b, hb, h⟩ := F.pos (f := 0) (by decide) p
  --> b : ℕ;  hb : b < boxes;  h : 0 ≤ ∑ e ∈ range 4, mix 0 b e * Ev 30 (family (4 * 0 + e)) p
  refine leaf_energy (mul_pos scalars.1.1 (pow_pos (w0 p) 10)) (w0 p) (sx_pos hp) (F.tangent b hb) scalars.2.1 hp scalars.2.2.1 scalars.2.2.2 (h.trans_eq ?_)
  simp only [sum_range_succ, sum_range_zero, mix, Nat.reduceMul, Nat.reduceAdd, Nat.reduceEqDiff, ↓reduceIte, family_eq, energy_val hp]
  generalize Loc PR SR p = U
  --> U : ℝ  ⊢ (long)
  simp only [val1, val2, val3, val4, val5, val6, val19, val20, val21, val22, val23, val24, val25, val26, val27, val28, val29, val30, val31, val32, val33, val34, val35, val36, val37, val38, val39, val40, val41, val42, val43, val44, val45, val46, val47, val48, val49, val50, val51, val52, val53, val54, val55, val56, val57, val58, val59, val60, val61, val62, val63, val64, val65, val66, val67, val68, val69, val70, val71, val72, val73, val74, val75, val76, val77, val78, val79, val80, val81, val82, val83, val84, val85, val86, val87, val88, val89, val90, val91, val92, val93, val94, val95, val96, val97, val98, val99, val100, val101, val102, val103, val104, val105, val106, val107, val108, val109, val110, val111, val112, val113, val114, val115, val116, val117, val118, val119, val120, val121, val122, val123, val124, val125, val126, val127, val129, val130, val131, val132, val133, val134, val135, val136, val137, val138, val139, val140, val141, val142, simple_vals, quad, r_eq p, scalar_eqs, PR]
  generalize gam / (kone * (1 - kone) + kthree) = g, (1.6 : ℝ) = c
  --> g c : ℝ  ⊢ (long)
  ring

theorem RoughFacts.gap (F : RoughFacts) (hP : PR.Ok) : Gap PR cw := by
  obtain ⟨w0, -⟩ := SS_spec (N := 30) (d := 10) pw scalars.1 deg0 (by decide)
  --> w0 : ∀ (p : X), 0 < ww la lb lc p
  refine gap_of hP F.energy.1 (by norm_num [gam]) (fun p hp => ?_) F.energy.2
  --> p : X;  hp : p ∈ Om  ⊢ 2 * SR p ≤ quad PR gam ga gb p
  obtain ⟨b, hb, h⟩ := F.pos (f := 1) (by decide) p
  --> b : ℕ;  hb : b < boxes;  h : 0 ≤ ∑ e ∈ range 4, mix 1 b e * Ev 30 (family (4 * 1 + e)) p
  refine leaf_below (mul_pos scalars.1.1 (pow_pos (w0 p) 10)) (sx_pos hp) (F.tangent b hb).1 scalars.2.1 (h.trans_eq ?_)
  --> ⊢ ∑ e ∈ range 4, mix 1 b e * Ev 30 (family (4 * 1 + e)) p = sig * ww la lb lc p ^ 10 * quad PR gam ga gb p - 2 * Ev 30 p0 p + 2 * pw * (1 - Real.log (bs b)) * (sig * ww la lb lc p ^ 10) - 2 * pw / bs b * (sx p * (sig * ww la lb lc p ^ 10))
  simp only [sum_range_succ, sum_range_zero, mix, Nat.reduceMul, Nat.reduceAdd, Nat.reduceEqDiff, ↓reduceIte, family_eq]
  --> ⊢ 0 + 1 * 1 * Ev 30 p135 p + 1 * (2 * pw * (1 - Real.log (bs b))) * Ev 30 p18 p + 1 * -(2 * pw / bs b) * Ev 30 p136 p + 1 * 0 * Ev 30 p18 p = …
  simp only [val1, val2, val3, val4, val5, val6, val129, val130, val131, val132, val133, val134, val135, val136, val137, val138, val139, val140, val141, val142, simple_vals, quad, r_eq p, scalar_eqs, PR]
  ring

end TB
end

/-! ## Legendre polynomials, Müntz functions, and a polynomial for the exponential -/
noncomputable section
namespace TB
open Finset
open scoped ContDiff

/-- The Legendre polynomial and its derivative. -/
def leg : ℕ → Polynomial ℝ × Polynomial ℝ
  | 0 => (1, 0)
  | l + 1 => (.X * (leg l).1 - .C (1 / (l + 1 : ℝ)) * ((1 - .X * .X) * (leg l).2), .X * (leg l).2 + .C (l + 1 : ℝ) * (leg l).1)
def LP (l : ℕ) (y : ℝ) : ℝ := (leg l).1.eval y
def LD (l : ℕ) (y : ℝ) : ℝ := (leg l).2.eval y
def LDD (l : ℕ) (y : ℝ) : ℝ := (leg l).2.derivative.eval y
lemma LP_zero (y) : LP 0 y = 1 := by simp [LP, leg]
lemma LD_zero (y) : LD 0 y = 0 := by simp [LD, leg]
lemma LP_succ (l y) : LP (l + 1) y = y * LP l y - 1 / (l + 1) * ((1 - y * y) * LD l y) := by simp [LP, LD, leg]
lemma LD_succ (l y) : LD (l + 1) y = y * LD l y + (l + 1) * LP l y := by simp [LP, LD, leg]
@[fun_prop] lemma LP_cont (l) : Continuous (LP l) := Polynomial.continuous _

lemma leg_ode (l : ℕ) (y : ℝ) : (leg l).1.derivative.eval y = LD l y ∧ (1 - y * y) * LDD l y - 2 * y * LD l y = -(l * (l + 1)) * LP l y := by
  induction l with
  --> ⊢ Polynomial.eval y (Polynomial.derivative (leg 0).1) = LD 0 y ∧ (1 - y * y) * LDD 0 y - 2 * y * LD 0 y = -(↑0 * (↑0 + 1)) * LP 0 y
  | zero => simp [leg, LD, LDD]
  | succ l ih =>
    --> ih : Polynomial.eval y (Polynomial.derivative (leg l).1) = LD l y ∧ (1 - y * y) * LDD l y - 2 * y * LD l y = -(↑l * (↑l + 1)) * LP l y
    --> ⊢ Polynomial.eval y (Polynomial.derivative (leg (l + 1)).1) = LD (l + 1) y ∧ (1 - y * y) * LDD (l + 1) y - 2 * y * LD (l + 1) y = -(↑(l + 1) * (↑(l + 1) + 1)) * LP (l + 1) y
    obtain ⟨a, b⟩ := ih
    --> a : Polynomial.eval y (Polynomial.derivative (leg l).1) = LD l y
    --> b : (1 - y * y) * LDD l y - 2 * y * LD l y = -(↑l * (↑l + 1)) * LP l y
    simp only [LP, LD, LDD] at *
    --> a : Polynomial.eval y (Polynomial.derivative (leg l).1) = Polynomial.eval y (leg l).2
    --> b : (1 - y * y) * Polynomial.eval y (Polynomial.derivative (leg l).2) - 2 * y * Polynomial.eval y (leg l).2 = -(↑l * (↑l + 1)) * Polynomial.eval y (leg l).1
    --> ⊢ … = Polynomial.eval y (leg (l + 1)).2 ∧ (1 - y * y) * Polynomial.eval y (Polynomial.derivative (leg (l + 1)).2) - 2 * y * Polynomial.eval y (leg (l + 1)).2 = -(↑(l + 1) * (↑(l + 1) + 1)) * Polynomial.eval y (leg (l + 1)).1
    constructor
    --> ⊢ Polynomial.eval y (Polynomial.derivative (leg (l + 1)).1) = Polynomial.eval y (leg (l + 1)).2
    · simp [leg, a]; field_simp; /-> ⊢ (Polynomial.eval y (leg l).1 + y * Polynomial.eval y (leg l).2) * (↑l + 1) - (y * Polynomial.eval y (leg l).2 * (-1 + -1) + (1 - y ^ 2) * Polynomial.eval y (Polynomial.derivative (leg l).2)) = (↑l + 1) * (y * Polynomial.eval y (leg l).2 + Polynomial.eval y (leg l).1 * (↑l + 1)) -/ linear_combination -b
    --> ⊢ (1 - y * y) * Polynomial.eval y (Polynomial.derivative (leg (l + 1)).2) - 2 * y * Polynomial.eval y (leg (l + 1)).2 = -(↑(l + 1) * (↑(l + 1) + 1)) * Polynomial.eval y (leg (l + 1)).1
    · simp [leg, a]; field_simp; /-> ⊢ (1 - y ^ 2) * (Polynomial.eval y (leg l).2 + y * Polynomial.eval y (Polynomial.derivative (leg l).2) + Polynomial.eval y (leg l).2 * (↑l + 1)) - y * 2 * (y * Polynomial.eval y (leg l).2 + (↑l + 1) * Polynomial.eval y (leg l).1) = -((↑l + 1 + 1) * (y * (↑l + 1) * Polynomial.eval y (leg l).1 - (1 - y ^ 2) * Polynomial.eval y (leg l).2)) -/ linear_combination y * b

lemma leg_D2 (l : ℕ) : D2 Set.univ (LP l) (LD l) (LDD l) := fun y _ =>
  ⟨((leg l).1.contDiff_aeval ∞).contDiffAt, (leg_ode l y).1 ▸ Polynomial.hasDerivAt _ _, Polynomial.hasDerivAt _ _⟩

lemma leg_rec (l : ℕ) (y : ℝ) : y * LP l y = l / (2 * l + 1) * LP (l - 1) y + (l + 1) / (2 * l + 1) * LP (l + 1) y ∧
    (1 - y * y) * LD l y = l * (l + 1) / (2 * l + 1) * (LP (l - 1) y - LP (l + 1) y) := by
  cases l with
  --> ⊢ y * LP 0 y = ↑0 / (2 * ↑0 + 1) * LP (0 - 1) y + (↑0 + 1) / (2 * ↑0 + 1) * LP (0 + 1) y ∧ (1 - y * y) * LD 0 y = ↑0 * (↑0 + 1) / (2 * ↑0 + 1) * (LP (0 - 1) y - LP (0 + 1) y)
  | zero => simp [LP_succ, LD_zero]
  --> ⊢ y * LP (l + 1) y = ↑(l + 1) / (2 * ↑(l + 1) + 1) * LP (l + 1 - 1) y + (↑(l + 1) + 1) / (2 * ↑(l + 1) + 1) * LP (l + 1 + 1) y ∧ (1 - y * y) * LD (l + 1) y = ↑(l + 1) * (↑(l + 1) + 1) / (2 * ↑(l + 1) + 1) * (LP (l + 1 - 1) y - LP (l + 1 + 1) y)
  | succ l => simp only [LP_succ, LD_succ, Nat.add_sub_cancel]; push_cast; constructor <;> field_simp <;> ring

lemma HI_of {f : ℝ → ℝ} {a b I : ℝ} (ab : a ≤ b) (hf : IntervalIntegrable f volume a b) (h : ∫ x in a..b, f x = I) :
    HI (volume.restrict (Set.Ioo a b)) f I :=
  ⟨hf.1.mono_set Set.Ioo_subset_Ioc_self, by rw [← h, intervalIntegral.integral_of_le ab, integral_Ioc_eq_integral_Ioo]⟩

lemma leg_orth (l n : ℕ) : HI (volume.restrict (Set.Ioo (-1) 1)) (fun y => LP l y * LP n y) (if l = n then 2 / (2 * l + 1) else 0) := by
  let I (l n : ℕ) := ∫ y in (-1 : ℝ)..1, LP l y * LP n y
  have ii (l n) : IntervalIntegrable (fun y => LP l y * LP n y) volume (-1) 1 := Continuous.intervalIntegrable (by fun_prop) _ _
  have orth (l n : ℕ) (h : l ≠ n) : I l n = 0 := by
    have := intervalIntegral.integral_eq_sub_of_hasDerivAt (f := fun y => (1 - y * y) * (LD l y * LP n y - LD n y * LP l y))
      (fun y _ => ((((hasDerivAt_id' y).fun_mul (hasDerivAt_id' y)).const_sub 1).fun_mul (((leg_D2 l y trivial).2.2.fun_mul (leg_D2 n y trivial).2.1).fun_sub
        ((leg_D2 n y trivial).2.2.fun_mul (leg_D2 l y trivial).2.1))).congr_deriv (by
          --> y : ℝ;  x✝ : y ∈ Set.uIcc (-1) 1
          --> ⊢ -(1 * y + y * 1) * (LD l y * LP n y - LD n y * LP l y) + (1 - y * y) * (LDD l y * LP n y + LD l y * LD n y - (LDD n y * LP l y + LD n y * LD l y)) = (↑n - ↑l) * (↑n + ↑l + 1) * (LP l y * LP n y)
          linear_combination LP n y * (leg_ode l y).2 - LP l y * (leg_ode n y).2)) ((ii l n).const_mul ((n - l) * (n + l + 1)))
    --> this : ∫ (y : ℝ) in -1..1, (↑n - ↑l) * (↑n + ↑l + 1) * (LP l y * LP n y) = (1 - 1 * 1) * (LD l 1 * LP n 1 - LD n 1 * LP l 1) - (1 - -1 * -1) * (LD l (-1) * LP n (-1) - LD n (-1) * LP l (-1))
    rw [intervalIntegral.integral_const_mul] at this
    --> this : (↑n - ↑l) * (↑n + ↑l + 1) * ∫ (x : ℝ) in -1..1, LP l x * LP n x = …
    exact (mul_eq_zero.1 (this.trans (by ring))).resolve_left (mul_ne_zero (sub_ne_zero.2 (mod_cast h.symm)) (by positivity))
  have mom (l n : ℕ) : ∫ y in (-1 : ℝ)..1, y * LP l y * LP n y = l / (2 * l + 1) * I (l - 1) n + (l + 1) / (2 * l + 1) * I (l + 1) n := by
    simp only [(leg_rec l _).1, add_mul, mul_assoc _ (LP _ _)]
    --> ⊢ ∫ (y : ℝ) in -1..1, ↑l / (2 * ↑l + 1) * (LP (l - 1) y * LP n y) + (↑l + 1) / (2 * ↑l + 1) * (LP (l + 1) y * LP n y) = …
    rw [intervalIntegral.integral_add ((ii _ _).const_mul _) ((ii _ _).const_mul _), intervalIntegral.integral_const_mul, intervalIntegral.integral_const_mul]
  refine HI_of (by norm_num) (ii l n) ?_
  --> ⊢ ∫ (x : ℝ) in -1..1, LP l x * LP n x = if l = n then 2 / (2 * ↑l + 1) else 0
  split_ifs with h
  --> h : l = n  ⊢ ∫ (x : ℝ) in -1..1, LP l x * LP n x = 2 / (2 * ↑l + 1)
  · subst h
    --> ⊢ ∫ (x : ℝ) in -1..1, LP l x * LP l x = 2 / (2 * ↑l + 1)
    change I l l = _
    --> ⊢ I l l = 2 / (2 * ↑l + 1)
    induction l with
    --> ⊢ I 0 0 = 2 / (2 * ↑0 + 1)
    | zero => simp [I, LP_zero]; /-> ⊢ 1 + 1 = 2 -/ norm_num
    | succ l ih =>
      --> ih : I l l = 2 / (2 * ↑l + 1)  ⊢ I (l + 1) (l + 1) = 2 / (2 * ↑(l + 1) + 1)
      have := mom (l + 1) l
      --> this : ∫ (y : ℝ) in -1..1, y * LP (l + 1) y * LP l y = ↑(l + 1) / (2 * ↑(l + 1) + 1) * I (l + 1 - 1) l + (↑(l + 1) + 1) / (2 * ↑(l + 1) + 1) * I (l + 1 + 1) l
      simp only [mul_right_comm _ (LP (l + 1) _)] at this
      --> this : ∫ (y : ℝ) in -1..1, y * LP l y * LP (l + 1) y = …
      rw [mom, orth (l - 1) _ (by omega), orth (l + 1 + 1) _ (by omega), Nat.add_sub_cancel, ih] at this
      --> this : ↑l / (2 * ↑l + 1) * 0 + (↑l + 1) / (2 * ↑l + 1) * I (l + 1) (l + 1) = ↑(l + 1) / (2 * ↑(l + 1) + 1) * (2 / (2 * ↑l + 1)) + (↑(l + 1) + 1) / (2 * ↑(l + 1) + 1) * 0
      simp only [mul_zero, zero_add, add_zero] at this
      --> this : (↑l + 1) / (2 * ↑l + 1) * I (l + 1) (l + 1) = ↑(l + 1) / (2 * ↑(l + 1) + 1) * (2 / (2 * ↑l + 1))
      push_cast at this ⊢; field_simp at this ⊢; /-> this : I (l + 1) (l + 1) * ((↑l + 1) * 2 + 1) = 2  ⊢ I (l + 1) (l + 1) * ((↑l + 1) * 2 + 1) = 2 -/ linarith
  --> h : ¬l = n  ⊢ ∫ (x : ℝ) in -1..1, LP l x * LP n x = 0
  · exact orth l n h

/-- The Gram matrix of the functions `f a`, for the weight `w`, is `Uᵀ diag(o) U`. -/
def Frame {α ι : Type} [MeasurableSpace α] (μ : Measure α) (w : α → ℝ) (f : ι → α → ℝ) (s : Finset ι) (o : ι → ℝ) (U : ι → ι → ℝ) : Prop :=
  ∀ a ∈ s, ∀ b ∈ s, HI μ (fun x => f a x * f b x * w x) (∑ k ∈ s, o k * (U k a * U k b))

section
variable {α β ι κ : Type} [MeasurableSpace α] [MeasurableSpace β] {μ : Measure α} {ν : Measure β} {s : Finset ι} {t : Finset κ}
lemma Frame.prod [SFinite μ] [SFinite ν] {w f o U w' g o' V} (h : Frame μ w f s o U) (k : Frame ν w' g t o' V) :
    Frame (μ.prod ν) (fun z => w z.1 * w' z.2) (fun a z => f a.1 z.1 * g a.2 z.2) (s ×ˢ t) (fun a => o a.1 * o' a.2) fun k a => U k.1 a.1 * V k.2 a.2 := by
  intro a ha b hb
  --> a : ι × κ;  ha : a ∈ s ×ˢ t;  b : ι × κ;  hb : b ∈ s ×ˢ t
  --> ⊢ HI (μ.prod ν) (fun x => (fun a z => f a.1 z.1 * g a.2 z.2) a x * (fun a z => f a.1 z.1 * g a.2 z.2) b x * (fun z => w z.1 * w' z.2) x) (∑ k ∈ s ×ˢ t, (fun a => o a.1 * o' a.2) k * ((fun k a => U k.1 a.1 * V k.2 a.2) k a * (fun k a => U k.1 a.1 * V k.2 a.2) k b))
  rw [mem_product] at ha hb
  --> ha : a.1 ∈ s ∧ a.2 ∈ t;  hb : b.1 ∈ s ∧ b.2 ∈ t
  refine ((h _ ha.1 _ hb.1).prod (k _ ha.2 _ hb.2)).congr (.of_forall fun _ => by ring) ?_
  --> ⊢ (∑ k ∈ s, o k * (U k a.1 * U k b.1)) * ∑ k ∈ t, o' k * (V k a.2 * V k b.2) = ∑ k ∈ s ×ˢ t, …
  rw [sum_mul_sum, sum_product]; /-> ⊢ ∑ i ∈ s, ∑ j ∈ t, o i * (U i a.1 * U i b.1) * (o' j * (V j a.2 * V j b.2)) = ∑ x ∈ s, ∑ y ∈ t, (fun a => o a.1 * o' a.2) (x, y) * ((fun k a => U k.1 a.1 * V k.2 a.2) (x, y) a * (fun k a => U k.1 a.1 * V k.2 a.2) (x, y) b) -/ exact sum_congr rfl fun _ _ => sum_congr rfl fun _ _ => by ring
lemma Frame.parseval {w f o U} (h : Frame μ w f s o U) (A B : ι → ℝ) :
    HI μ (fun x => (∑ a ∈ s, A a * f a x) * (∑ a ∈ s, B a * f a x) * w x) (∑ k ∈ s, o k * ((∑ a ∈ s, U k a * A a) * ∑ a ∈ s, U k a * B a)) := by
  refine (HI.sum fun a ha => HI.sum fun b hb => (h a ha b hb).smul (A a * B b)).congr (.of_forall fun x => ?_) ?_
  --> x : α  ⊢ (fun x => ∑ i ∈ s, ∑ i_1 ∈ s, A i * B i_1 * (f i x * f i_1 x * w x)) x = … x
  · simp only [sum_mul_sum]; simp only [sum_mul]; /-> ⊢ … = ∑ x_1 ∈ s, ∑ i ∈ s, A x_1 * f x_1 x * (B i * f i x) * w x -/ exact sum_congr rfl fun _ _ => sum_congr rfl fun _ _ => by ring
  --> ⊢ ∑ i ∈ s, ∑ i_1 ∈ s, A i * B i_1 * ∑ k ∈ s, o k * (U k i * U k i_1) = ∑ k ∈ s, …
  · simp only [sum_mul_sum]; simp only [mul_sum]; symm
    --> ⊢ ∑ x ∈ s, ∑ x_1 ∈ s, ∑ i ∈ s, o x * (U x x_1 * A x_1 * (U x i * B i)) = ∑ x ∈ s, ∑ x_1 ∈ s, ∑ i ∈ s, A x * B x_1 * (o i * (U i x * U i x_1))
    rw [sum_comm]; refine sum_congr rfl fun _ _ => ?_
    --> x✝¹ : ι;  x✝ : x✝¹ ∈ s
    --> ⊢ ∑ x ∈ s, ∑ i ∈ s, o x * (U x x✝¹ * A x✝¹ * (U x i * B i)) = ∑ x ∈ s, ∑ i ∈ s, A x✝¹ * B x * (o i * (U i x✝¹ * U i x))
    rw [sum_comm]; /-> ⊢ ∑ y ∈ s, ∑ x ∈ s, o x * (U x x✝¹ * A x✝¹ * (U x y * B y)) = … -/ exact sum_congr rfl fun _ _ => sum_congr rfl fun _ _ => by ring
end

lemma leg_frame (N : ℕ) : Frame (volume.restrict (Set.Ioo (-1 : ℝ) 1)) (fun _ => 1) LP (range N) (fun l => 2 / (2 * l + 1)) fun k a => if k = a then 1 else 0 :=
  fun a _ b hb => (leg_orth a b).congr (by simp) (by rw [sum_eq_single_of_mem b hb (by simp +contextual)]; /-> ⊢ (if a = b then 2 / (2 * ↑a + 1) else 0) = (fun l => 2 / (2 * ↑l + 1)) b * ((fun k a => if k = a then 1 else 0) b a * (fun k a => if k = a then 1 else 0) b b) -/ grind)

/-- The triangular factor of a Cauchy matrix. -/
def cauchy (c : ℕ → ℝ) (n a : ℕ) : ℝ := (∏ k ∈ range n, (c a - c k) / (c a + c k)) / (c a + c n)
lemma cauchy_zero {c n a} (h : a < n) : cauchy c n a = 0 := by rw [cauchy, prod_eq_zero (mem_range.2 h) (by simp), zero_div]

lemma muntz_frame {N : ℕ} {c : ℕ → ℝ} {w : ℝ → ℝ} {f : ℕ → ℝ → ℝ} (hc : ∀ a < N, 0 < c a)
    (hf : ∀ a b, ∀ x > 0, f a x * f b x * w x = x ^ (c a + c b - 1)) :
    Frame (volume.restrict (Set.Ioo 0 1)) w f (range N) (fun k => 2 * c k) (cauchy c) := by
  intro a ha b hb
  --> a : ℕ;  ha : a ∈ range N;  b : ℕ;  hb : b ∈ range N
  --> ⊢ HI (volume.restrict (Set.Ioo 0 1)) (fun x => f a x * f b x * w x) (∑ k ∈ range N, (fun k => 2 * c k) k * (cauchy c k a * cauchy c k b))
  have a0 := hc a (mem_range.1 ha)
  --> a0 : 0 < c a
  have b0 := hc b (mem_range.1 hb)
  --> b0 : 0 < c b
  have k (n) (hn : n ≤ N) : ∑ k ∈ range n, 2 * c k * (cauchy c k a * cauchy c k b) =
      (1 - (∏ k ∈ range n, (c a - c k) / (c a + c k)) * ∏ k ∈ range n, (c b - c k) / (c b + c k)) / (c a + c b) := by
    induction n with
    --> hn : 0 ≤ N
    --> ⊢ ∑ k ∈ range 0, … = (1 - (∏ k ∈ range 0, (c a - c k) / (c a + c k)) * ∏ k ∈ range 0, (c b - c k) / (c b + c k)) / (c a + c b)
    | zero => simp
    | succ n ih =>
      --> ih : n ≤ N → ∑ k ∈ range n, 2 * c k * (cauchy c k a * cauchy c k b) = (1 - (∏ k ∈ range n, (c a - c k) / (c a + c k)) * ∏ k ∈ range n, (c b - c k) / (c b + c k)) / (c a + c b)
      --> hn : n + 1 ≤ N
      --> ⊢ ∑ k ∈ range (n + 1), … = (1 - (∏ k ∈ range (n + 1), (c a - c k) / (c a + c k)) * ∏ k ∈ range (n + 1), (c b - c k) / (c b + c k)) / (c a + c b)
      have := hc n hn
      --> this : 0 < c n
      rw [sum_range_succ, ih (by omega), prod_range_succ, prod_range_succ, cauchy, cauchy]; field_simp; /-> ⊢ (1 - (∏ x ∈ range n, (c a - c x) / (c a + c x)) * ∏ x ∈ range n, (c b - c x) / (c b + c x)) * (c a + c n) * (c b + c n) + ((∏ x ∈ range n, (c a - c x) / (c a + c x)) * ∏ x ∈ range n, (c b - c x) / (c b + c x)) * (c a + c b) * 2 * c n = (c a + c n) * (c b + c n) - ((∏ x ∈ range n, (c a - c x) / (c a + c x)) * ∏ x ∈ range n, (c b - c x) / (c b + c x)) * (c a - c n) * (c b - c n) -/ ring
  refine (HI_of zero_le_one (intervalIntegral.intervalIntegrable_rpow' (r := c a + c b - 1) (by linarith)) rfl).congr ?_ ?_
  --> ⊢ (fun x => x ^ (c a + c b - 1)) =ᵐ[volume.restrict (Set.Ioo 0 1)] fun x => f a x * f b x * w x
  · filter_upwards [ae_restrict_mem measurableSet_Ioo] with x hx using (hf a b x hx.1).symm
  --> ⊢ ∫ (x : ℝ) in 0..1, x ^ (c a + c b - 1) = ∑ k ∈ range N, (fun k => 2 * c k) k * (cauchy c k a * cauchy c k b)
  · rw [k N le_rfl, prod_eq_zero ha (by simp), integral_rpow (.inl (by linarith))]; /-> ⊢ (1 ^ (c a + c b - 1 + 1) - 0 ^ (c a + c b - 1 + 1)) / (c a + c b - 1 + 1) = (1 - 0 * ∏ k ∈ range N, (c b - c k) / (c b + c k)) / (c a + c b) -/ simp [(add_pos a0 b0).ne']

lemma sum_window {N a n : ℕ} (F : ℕ → ℝ) (h : ∀ j < n, a + j < N) (h0 : ∀ i < N, i < a ∨ a + n ≤ i → F i = 0) :
    ∑ j ∈ range n, F (a + j) = ∑ i ∈ range N, F i := by
  have := sum_Ico_eq_sum_range F a (a + n)
  --> this : ∑ k ∈ Ico a (a + n), F k = ∑ k ∈ range (a + n - a), F (a + k)
  rw [Nat.add_sub_cancel_left] at this
  --> this : ∑ k ∈ Ico a (a + n), F k = ∑ k ∈ range n, F (a + k)
  rw [← this]
  --> ⊢ ∑ k ∈ Ico a (a + n), F k = ∑ i ∈ range N, F i
  refine sum_subset (fun i hi => ?_) fun i hi h => h0 i (mem_range.1 hi) (by rw [mem_Ico] at h; /-> i : ℕ;  hi : i ∈ range N;  h : ¬(a ≤ i ∧ i < a + n)  ⊢ i < a ∨ a + n ≤ i -/ omega)
  --> i : ℕ;  hi : i ∈ Ico a (a + n)  ⊢ i ∈ range N
  have := h (i - a); rw [mem_Ico] at hi; rw [mem_range]; /-> hi : a ≤ i ∧ i < a + n;  this : i - a < n → a + (i - a) < N  ⊢ i < N -/ omega

/-- The tail's exponential, in the variable `u`. -/
def gexp (L u : ℝ) : ℝ := Real.exp (L - L / (1 - u)) / (1 - u) ^ 5

lemma exp_close {L η : ℝ} (hL : 7 ≤ L) (hη : 0 < η) (F : Polynomial ℝ) (h0 : |F.eval 0 - 1| ≤ η)
    (h : ∀ u ∈ Set.Icc (0 : ℝ) 1, |(1 - u) ^ 2 * F.derivative.eval u + (L - 5 + 5 * u) * F.eval u| ≤ η) {u : ℝ} (u0 : 0 ≤ u) (u1 : u < 1) :
    |F.eval u - gexp L u| ≤ η := by
  have d (x : ℝ) (hx : x ≤ u) : HasDerivAt (gexp L) (-(L - 5 + 5 * x) * gexp L x / (1 - x) ^ 2) x := by
    have a := (hasDerivAt_id' x).const_sub 1
    --> a : HasDerivAt (fun x => 1 - x) (-1) x
    have : 1 - x ≠ 0 := by linarith
    refine ((((hasDerivAt_const x L).fun_div a this).const_sub L).exp.fun_div (a.fun_pow 5) (pow_ne_zero _ this)).congr_deriv ?_
    --> ⊢ (Real.exp (L - L / (1 - x)) * -((0 * (1 - x) - L * -1) / (1 - x) ^ 2) * (1 - x) ^ 5 - Real.exp (L - L / (1 - x)) * (↑5 * (1 - x) ^ (5 - 1) * -1)) / ((1 - x) ^ 5) ^ 2 = -(L - 5 + 5 * x) * gexp L x / (1 - x) ^ 2
    rw [gexp]; generalize Real.exp _ = e; norm_num; field_simp; /-> e : ℝ  ⊢ e * (-L + (1 - x) * 5) = e * (-(x * 5) + (5 - L)) -/ ring
  have k (σ : ℝ) (hσ : |σ| = 1) : σ * (F.eval u - gexp L u) ≤ η := by
    have le {x} (h : |x| ≤ η) : σ * x ≤ η := (le_abs_self _).trans (by rwa [abs_mul, hσ, one_mul])
    have D (x) (hx : x ≤ u) := ((F.hasDerivAt x).fun_sub (d x hx)).const_mul σ
    --> D : ∀ x ≤ u, HasDerivAt (fun y => σ * (Polynomial.eval y F - gexp L y)) (σ * (Polynomial.eval x (Polynomial.derivative F) - -(L - 5 + 5 * x) * gexp L x / (1 - x) ^ 2)) x
    refine image_le_of_deriv_right_lt_deriv_boundary (a := 0) (b := u) (fun x hx => (D x hx.2).continuousAt.continuousWithinAt)
      (fun x hx => (D x hx.2.le).hasDerivWithinAt) (B := fun _ => η) (le (by simpa [gexp] using h0)) (fun x => hasDerivAt_const x η)
      (fun x hx e => ?_) ⟨u0, le_rfl⟩
    --> x : ℝ;  hx : x ∈ Set.Ico 0 u;  e : σ * (Polynomial.eval x F - gexp L x) = η
    --> ⊢ σ * (Polynomial.eval x (Polynomial.derivative F) - -(L - 5 + 5 * x) * gexp L x / (1 - x) ^ 2) < 0
    have x1 : 0 < 1 - x := by linarith [hx.2]
    have := le (h x ⟨hx.1, by linarith⟩)
    --> this : σ * ((1 - x) ^ 2 * Polynomial.eval x (Polynomial.derivative F) + (L - 5 + 5 * x) * Polynomial.eval x F) ≤ η
    rw [sub_div' (by positivity), ← mul_div_assoc]
    --> ⊢ σ * (… * (1 - x) ^ 2 - -(L - 5 + 5 * x) * gexp L x) / (1 - x) ^ 2 < 0
    refine div_neg_of_neg_of_pos ?_ (by positivity)
    --> ⊢ σ * (Polynomial.eval x (Polynomial.derivative F) * (1 - x) ^ 2 - -(L - 5 + 5 * x) * gexp L x) < 0
    have e := congrArg ((L - 5 + 5 * x) * ·) e
    --> e : (L - 5 + 5 * x) * (σ * (Polynomial.eval x F - gexp L x)) = (L - 5 + 5 * x) * η
    nlinarith [hx.1]
  exact abs_le.2 ⟨by linarith [k (-1) (by simp)], by linarith [k 1 (by simp)]⟩

open Polynomial in
lemma tau_method {L η τ σ : ℝ} {n : ℕ} {f : ℕ → ℝ} {ch : ℕ → ℕ → ℝ} (hL : 7 ≤ L) (hη : 0 < η) (hf : ∀ j, n ≤ j → f j = 0)
    (c0 : ∀ j, ch 0 j = if j = 0 then 1 else 0) (c1 : ∀ j, ch 1 j = if j = 0 then -1 else if j = 1 then 2 else 0)
    (c2 : ∀ k j, ch (k + 2) j = (if j = 0 then 0 else 4 * ch (k + 1) (j - 1)) - 2 * ch (k + 1) j - ch k j) (h0 : |f 0 - 1| ≤ η)
    (h : |τ| + |σ| + ∑ j ∈ range (n + 1), |(j + 1) * f (j + 1) + (L - 5 - 2 * j) * f j + (if j = 0 then 0 else (j + 4) * f (j - 1)) - τ * ch n j - σ * ch (n - 1) j| ≤ η)
    {u : ℝ} (u0 : 0 ≤ u) (u1 : u < 1) : |∑ j ∈ range n, f j * u ^ j - gexp L u| ≤ η := by
  have T (k) : (∀ j, k < j → ch k j = 0) ∧ ∃ T : ℝ[X], (∀ j, T.coeff j = ch k j) ∧ ∀ u, T.eval u = (Chebyshev.T ℝ k).eval (2 * u - 1) := by
    induction k using Nat.twoStepInduction with
    --> ⊢ (∀ (j : ℕ), 0 < j → ch 0 j = 0) ∧ ∃ T, (∀ (j : ℕ), T.coeff j = ch 0 j) ∧ ∀ (u : ℝ), eval u T = eval (2 * u - 1) (Chebyshev.T ℝ ↑0)
    | zero => exact ⟨fun j h => by simp [c0, h.ne'], 1, by simp [c0, coeff_one], by simp⟩
    --> ⊢ (∀ (j : ℕ), 1 < j → ch 1 j = 0) ∧ ∃ T, (∀ (j : ℕ), T.coeff j = ch 1 j) ∧ ∀ (u : ℝ), eval u T = eval (2 * u - 1) (Chebyshev.T ℝ ↑1)
    | one => exact ⟨fun j h => by rw [c1]; grind, 2 * .X - 1, by rintro (_ | _ | j) <;> simp [c1, coeff_one, coeff_X], by simp⟩
    | more k a b =>
      --> a : (∀ (j : ℕ), k < j → ch k j = 0) ∧ ∃ T, (∀ (j : ℕ), T.coeff j = ch k j) ∧ ∀ (u : ℝ), eval u T = eval (2 * u - 1) (Chebyshev.T ℝ ↑k)
      --> b : (∀ (j : ℕ), k + 1 < j → ch (k + 1) j = 0) ∧ ∃ T, (∀ (j : ℕ), T.coeff j = ch (k + 1) j) ∧ ∀ (u : ℝ), eval u T = eval (2 * u - 1) (Chebyshev.T ℝ ↑(k + 1))
      --> ⊢ (∀ (j : ℕ), k + 2 < j → ch (k + 2) j = 0) ∧ ∃ T, (∀ (j : ℕ), T.coeff j = ch (k + 2) j) ∧ ∀ (u : ℝ), eval u T = eval (2 * u - 1) (Chebyshev.T ℝ ↑(k + 2))
      obtain ⟨a0, A, a1, a2⟩ := a
      --> a0 : ∀ (j : ℕ), k < j → ch k j = 0;  A : ℝ[X];  a1 : ∀ (j : ℕ), A.coeff j = ch k j
      --> a2 : ∀ (u : ℝ), eval u A = eval (2 * u - 1) (Chebyshev.T ℝ ↑k)
      obtain ⟨b0, B, b1, b2⟩ := b
      --> b0 : ∀ (j : ℕ), k + 1 < j → ch (k + 1) j = 0;  B : ℝ[X];  b1 : ∀ (j : ℕ), B.coeff j = ch (k + 1) j
      --> b2 : ∀ (u : ℝ), eval u B = eval (2 * u - 1) (Chebyshev.T ℝ ↑(k + 1))
      refine ⟨fun j h => by simp [c2, a0 j (by omega), b0 j (by omega), b0 (j - 1) (by omega)], 4 * (.X * B) - 2 * B - A,
        by rintro (_ | j) <;> simp [c2, a1, b1], fun u => ?_⟩
      --> u0 : 0 ≤ u✝;  u1 : u✝ < 1
      --> ⊢ eval u (4 * (Polynomial.X * B) - 2 * B - A) = eval (2 * u - 1) (Chebyshev.T ℝ ↑(k + 2))
      simp [a2, b2]; /-> ⊢ 4 * (u * eval (2 * u - 1) (Chebyshev.T ℝ (↑k + 1))) - 2 * eval (2 * u - 1) (Chebyshev.T ℝ (↑k + 1)) = 2 * (2 * u - 1) * eval (2 * u - 1) (Chebyshev.T ℝ (↑k + 1)) -/ ring
  obtain ⟨s0, S, s1, s2⟩ := T (n - 1)
  --> s0 : ∀ (j : ℕ), n - 1 < j → ch (n - 1) j = 0;  S : ℝ[X];  s1 : ∀ (j : ℕ), S.coeff j = ch (n - 1) j
  --> s2 : ∀ (u : ℝ), eval u S = eval (2 * u - 1) (Chebyshev.T ℝ ↑(n - 1))
  obtain ⟨t0, T, t1, t2⟩ := T n
  --> t0 : ∀ (j : ℕ), n < j → ch n j = 0;  T : ℝ[X];  t1 : ∀ (j : ℕ), T.coeff j = ch n j
  --> t2 : ∀ (u : ℝ), eval u T = eval (2 * u - 1) (Chebyshev.T ℝ ↑n)
  obtain ⟨F, f1, f2⟩ : ∃ F : ℝ[X], (∀ j, F.coeff j = f j) ∧ ∀ u, F.eval u = ∑ j ∈ range n, f j * u ^ j :=
    ⟨∑ j ∈ range n, monomial j (f j), fun j => by simp +contextual [coeff_monomial, hf], by simp [eval_finsetSum]⟩
  rw [← f2]
  --> ⊢ |eval u F - gexp L u| ≤ η
  refine exp_close hL hη F (by rwa [← coeff_zero_eq_eval_zero, f1]) (fun u hu => ?_) u0 u1
  --> u0 : 0 ≤ u✝;  u1 : u✝ < 1;  hu : u ∈ Set.Icc 0 1
  --> ⊢ |(1 - u) ^ 2 * eval u (derivative F) + (L - 5 + 5 * u) * eval u F| ≤ η
  let R := derivative F - C 2 * (.X * derivative F) + .X * (.X * derivative F) + C (L - 5) * F + C 5 * (.X * F) - C τ * T - C σ * S
  have r1 (j : ℕ) : R.coeff j = (j + 1) * f (j + 1) + (L - 5 - 2 * j) * f j + (if j = 0 then 0 else (j + 4) * f (j - 1)) - τ * ch n j - σ * ch (n - 1) j := by
    simp only [R, coeff_sub, coeff_add, coeff_C_mul]
    --> ⊢ (derivative F).coeff j - 2 * (Polynomial.X * derivative F).coeff j + (Polynomial.X * (Polynomial.X * derivative F)).coeff j + (L - 5) * F.coeff j + 5 * (Polynomial.X * F).coeff j - τ * T.coeff j - σ * S.coeff j = …
    rcases j with _ | _ | j <;> simp [coeff_derivative, f1, t1, s1] <;> ring
  have r2 : R.natDegree < n + 1 := Nat.lt_succ_of_le <| natDegree_le_iff_coeff_eq_zero.2 fun j h => by
    --> j : ℕ;  h : n < j  ⊢ R.coeff j = 0
    simp [r1, t0 j h, s0 j (by omega), hf j h.le, hf (j + 1) (by omega), hf (j - 1) (by omega)]
  rw [show (1 - u) ^ 2 * F.derivative.eval u + (L - 5 + 5 * u) * F.eval u = τ * T.eval u + σ * S.eval u + R.eval u by simp [R]; /-> ⊢ … = eval u (derivative F) - 2 * (u * eval u (derivative F)) + u * (u * eval u (derivative F)) + (L - 5) * eval u F + 5 * (u * eval u F) -/ ring]
  --> ⊢ |τ * eval u T + σ * eval u S + eval u R| ≤ η
  refine (abs_add_three _ _ _).trans (le_trans (add_le_add_three ?_ ?_ ?_) h)
  --> ⊢ |τ * eval u T| ≤ |τ|
  iterate 2
    simp only [abs_mul, t2, s2]
    exact mul_le_of_le_one_right (abs_nonneg _) (Chebyshev.abs_eval_T_real_le_one _ (abs_le.2 ⟨by linarith [hu.1], by linarith [hu.2]⟩))
  --> ⊢ |eval u R| ≤ ∑ j ∈ range (n + 1), |((↑j + 1) * f (j + 1) + (L - 5 - 2 * ↑j) * f j + if j = 0 then 0 else (↑j + 4) * f (j - 1)) - τ * ch n j - σ * ch (n - 1) j|
  · rw [eval_eq_sum_range' r2]
    --> ⊢ |∑ i ∈ range (n + 1), R.coeff i * u ^ i| ≤ …
    refine (abs_sum_le_sum_abs _ _).trans (sum_le_sum fun j _ => ?_)
    --> j : ℕ;  x✝ : j ∈ range (n + 1)  ⊢ |R.coeff j * u ^ j| ≤ …
    rw [abs_mul, r1, abs_of_nonneg (pow_nonneg hu.1 j)]
    --> ⊢ … * u ^ j ≤ |((↑j + 1) * f (j + 1) + (L - 5 - 2 * ↑j) * f j + if j = 0 then 0 else (↑j + 4) * f (j - 1)) - τ * ch n j - σ * ch (n - 1) j|
    exact mul_le_of_le_one_right (abs_nonneg _) (pow_le_one₀ hu.1 hu.2)

/-- `(1 - v) ^ k * v ^ μ`, with `v = r / (L + r)`. -/
def rad (L : ℝ) (k : ℕ) (μ r : ℝ) : ℝ := (1 - r / (L + r)) ^ k * (r / (L + r)) ^ μ
def fall (m : ℕ) (k μ v : ℝ) : ℝ :=
  if m = 0 then 1 else if m = 1 then μ - (μ + k) * v else μ * (μ - 1) - 2 * μ * (μ + k) * v + (μ + k) * (μ + k + 1) * v ^ 2

lemma rad_D2 {L : ℝ} (hL : 0 < L) (k : ℕ) (μ : ℝ) : D2 (Set.Ioi 0) (rad L (k + 1) μ)
    (fun r => rad L (k + 1) μ r * fall 1 (k + 1) μ (r / (L + r)) / r) fun r => rad L (k + 1) μ r * fall 2 (k + 1) μ (r / (L + r)) / r ^ 2 := by
  intro r (hr : 0 < r)
  --> r : ℝ;  hr : 0 < r
  --> ⊢ ContDiffAt ℝ ∞ (rad L (k + 1) μ) r ∧ HasDerivAt (rad L (k + 1) μ) (… r) r ∧ HasDerivAt (fun r => rad L (k + 1) μ r * fall 1 (↑k + 1) μ (r / (L + r)) / r) ((fun r => …) r) r
  have h1 : L + r ≠ 0 := by positivity
  have h2 : r / (L + r) ≠ 0 := by positivity
  have v : HasDerivAt (fun r => r / (L + r)) (r / (L + r) * (1 - r / (L + r)) / r) r :=
    ((hasDerivAt_id' r).fun_div ((hasDerivAt_id' r).const_add L) h1).congr_deriv (by field_simp)
  have d : HasDerivAt (rad L (k + 1) μ) (rad L (k + 1) μ r * fall 1 (k + 1) μ (r / (L + r)) / r) r := by
    refine (((v.const_sub 1).fun_pow (k + 1)).fun_mul (v.rpow_const (p := μ) (.inl h2))).congr_deriv ?_
    --> ⊢ ↑(k + 1) * (1 - r / (L + r)) ^ (k + 1 - 1) * -(r / (L + r) * (1 - r / (L + r)) / r) * (r / (L + r)) ^ μ + (1 - r / (L + r)) ^ (k + 1) * (r / (L + r) * (1 - r / (L + r)) / r * μ * (r / (L + r)) ^ (μ - 1)) = … / r
    rw [Real.rpow_sub_one h2, rad]; generalize r / (L + r) = v at h2 ⊢; simp [fall]; field_simp; /-> v : ℝ;  h2 : v ≠ 0  ⊢ (1 - v) * v ^ μ * (-((↑k + 1) * v * (1 - v) ^ k) + (1 - v) ^ (k + 1) * μ) = v ^ μ * (1 - v) ^ (k + 1) * (μ - v * (μ + (↑k + 1))) -/ ring
  have s : ContDiffAt ℝ ∞ (fun r => r / (L + r)) r := contDiffAt_id.div (by fun_prop) h1
  refine ⟨((contDiffAt_const.sub s).pow _).mul (s.rpow_const_of_ne h2), d, ?_⟩
  --> ⊢ HasDerivAt (fun r => rad L (k + 1) μ r * fall 1 (↑k + 1) μ (r / (L + r)) / r) ((fun r => rad L (k + 1) μ r * fall 2 (↑k + 1) μ (r / (L + r)) / r ^ 2) r) r
  refine ((d.fun_mul ((v.const_mul (μ + (k + 1))).const_sub μ)).fun_div (hasDerivAt_id' r) hr.ne').congr_deriv ?_
  --> ⊢ ((… * (μ - (μ + (↑k + 1)) * (r / (L + r))) + rad L (k + 1) μ r * -((μ + (↑k + 1)) * (r / (L + r) * (1 - r / (L + r)) / r))) * r - rad L (k + 1) μ r * (μ - (μ + (↑k + 1)) * (r / (L + r))) * 1) / r ^ 2 = … r
  dsimp only; generalize r / (L + r) = v; simp [fall]; field_simp; /-> v : ℝ  ⊢ rad L (k + 1) μ r * ((μ - (μ + (↑k + 1)) * v) ^ 2 + -((μ + (↑k + 1)) * v * (1 - v)) - (μ - (μ + (↑k + 1)) * v)) = rad L (k + 1) μ r * (μ * (μ - 1 - (μ + (↑k + 1)) * v * 2) + (μ + (↑k + 1)) * v ^ 2 * (μ + (↑k + 1) + 1)) -/ ring

/-- The operator on a product of functions of `r`, `y` and `s`. -/
lemma op_product (P : Par) {A A1 A2 B B1 B2 C C1 C2 : ℝ → ℝ} (hA : D2 (Set.Ioi 0) A A1 A2) (hB : D2 Set.univ B B1 B2) (hC : D2 (Set.Ioi 0) C C1 C2) :
    Sm (fun p => A (r12 p) * B (yy p) * C (ss p)) ∧ ∀ p ∈ Om, ∀ r y s, r12 p = r → yy p = y → ss p = s →
    r ^ 2 * (r13 p * r23 p) * Op P (fun p => A (r12 p) * B (yy p) * C (ss p)) p =
      (P.k1 - 1/2) * r ^ 2 * A r * ((1 - y * y) * B1 y) * C s + (-P.k3 - 1/4) * r ^ 2 * A r * ((1 - y * y) * B2 y - 2 * y * B1 y) * C s +
      (1/2) * r ^ 2 * y * A r * ((1 - y * y) * B1 y) * C s + (1/2 - P.k1) * r ^ 2 * y * A r * ((1 - y * y) * B2 y - 2 * y * B1 y) * C s +
      (-1/4) * r ^ 2 * y ^ 2 * A r * ((1 - y * y) * B2 y - 2 * y * B1 y) * C s + (-1/2) * r ^ 3 * A1 r * B y * C s +
      (P.k1 - 1/2) * r ^ 3 * A1 r * ((1 - y * y) * B1 y) * C s + (1/2) * r ^ 3 * y * A1 r * ((1 - y * y) * B1 y) * C s +
      (1/2) * r ^ 3 * y ^ 2 * A1 r * B y * C s + (-1/4) * r ^ 4 * A2 r * B y * C s +
      (1/4) * r ^ 4 * y ^ 2 * A2 r * B y * C s + (-1/2) * r ^ 3 * A r * B y * C s +
      (-2*P.Z) * r ^ 3 * y * A r * B y * C s + (1/2) * r ^ 3 * y ^ 2 * A r * B y * C s +
      (1/4) * r ^ 4 * A r * B y * C s + (-1/4) * r ^ 4 * y ^ 2 * A r * B y * C s +
      (1 - 2*P.k1) * r * s * A r * ((1 - y * y) * B1 y) * C s + (1) * r * s * A r * ((1 - y * y) * B2 y - 2 * y * B1 y) * C s +
      (2*P.k1 - 1) * r * y * s * A r * ((1 - y * y) * B2 y - 2 * y * B1 y) * C s + (2) * r ^ 2 * s * A1 r * B y * C s +
      (1 - 2*P.k1) * r ^ 2 * s * A1 r * ((1 - y * y) * B1 y) * C s + (1) * r ^ 3 * s * A2 r * B y * C s +
      (2) * r ^ 2 * s * A r * B y * C s + (-1) * r ^ 3 * s * A r * B y * C s +
      (-1) * s ^ 2 * A r * ((1 - y * y) * B2 y - 2 * y * B1 y) * C s + (-2) * r * s ^ 2 * A1 r * B y * C s +
      (-1) * r ^ 2 * s ^ 2 * A2 r * B y * C s + (-2) * r * s ^ 2 * A r * B y * C s +
      (1) * r ^ 2 * s ^ 2 * A r * B y * C s + (P.k3 + 1/4) * r ^ 3 * A r * B y * C1 s +
      (P.k1 - 1/2) * r ^ 3 * y * A r * B y * C1 s + (1/4) * r ^ 3 * y ^ 2 * A r * B y * C1 s +
      (-2*P.k3) * r ^ 2 * s * A r * B y * C1 s + (P.k1 - 1/2) * r ^ 2 * s * A r * ((1 - y * y) * B1 y) * C1 s +
      (1/2) * r ^ 2 * y * s * A r * ((1 - y * y) * B1 y) * C1 s + (1/2) * r ^ 3 * s * A1 r * B y * C1 s +
      (2*P.k1 - 1) * r ^ 3 * y * s * A1 r * B y * C1 s + (1/2) * r ^ 3 * y ^ 2 * s * A1 r * B y * C1 s +
      (-1) * r * s ^ 2 * A r * B y * C1 s + (1 - 2*P.k1) * r * s ^ 2 * A r * ((1 - y * y) * B1 y) * C1 s +
      (-1) * r ^ 2 * s ^ 2 * A1 r * B y * C1 s + (1 - 2*P.k1) * r ^ 2 * y * s ^ 2 * A1 r * B y * C1 s +
      (P.k3 + 1/4) * r ^ 3 * s * A r * B y * C2 s + (P.k1 - 1/2) * r ^ 3 * y * s * A r * B y * C2 s +
      (1/4) * r ^ 3 * y ^ 2 * s * A r * B y * C2 s + (-P.k3 - 1/2) * r ^ 2 * s ^ 2 * A r * B y * C2 s +
      (1/2 - P.k1) * r ^ 2 * y * s ^ 2 * A r * B y * C2 s := by
  have js := jet_lin P ss (1 / 2) (1 / 2) (1 / 2) fun p => by rw [ss]; /-> p : X  ⊢ (r12 p + r13 p + r23 p) / 2 = 1 / 2 * r12 p + 1 / 2 * r13 p + 1 / 2 * r23 p -/ ring
  --> js : Jet P ss (fun x => (1 / 2, 1 / 2, 1 / 2)) fun p => 1 / 2 * (2 / r12 p) + 1 / 2 * (2 * (P.k1 + P.k3) / r13 p) + 1 / 2 * (2 * (1 - P.k1 + P.k3) / r23 p)
  --> ⊢ (long)
  have di : D2 (Set.Ioi 0) (fun x => x⁻¹) (fun x => -(x⁻¹ * x⁻¹)) fun x => 2 / x ^ 3 := fun x (h : 0 < x) =>
    ⟨contDiffAt_id.inv h.ne', (hasDerivAt_inv h.ne').congr_deriv (by ring),
      ((hasDerivAt_inv h.ne').fun_mul (hasDerivAt_inv h.ne')).fun_neg.congr_deriv (by ring)⟩
  have jy : Jet P yy _ _ := (jet_lin P (fun p => r13 p - r23 p) 0 1 (-1) fun p => by ring).mul ((jet12 P).comp di fun _ h => h.1)
  have j := (((jet12 P).comp hA fun _ h => h.1).mul (jy.comp hB fun _ _ => trivial)).mul (js.comp hC fun _ h => ss_pos h)
  refine ⟨j.sm, ?_⟩
  rintro p hp _ _ _ rfl rfl rfl
  --> p : X;  hp : p ∈ Om  ⊢ (long)
  rw [Op, j.lap p hp]
  simp only [Pot, met, Prod.smul_mk, Prod.mk_add_mk, smul_eq_mul, mul_zero, zero_mul, add_zero, zero_add, mul_one]
  generalize A (r12 p) = a, A1 (r12 p) = a1, A2 (r12 p) = a2, B (yy p) = b, B1 (yy p) = b1, B2 (yy p) = b2, C (ss p) = c, C1 (ss p) = c1, C2 (ss p) = c2
  --> a a1 a2 b b1 b2 c c1 c2 : ℝ  ⊢ (long)
  obtain ⟨h1, h2, h3⟩ := hp
  --> h1 : 0 < r12 p;  h2 : 0 < r13 p;  h3 : 0 < r23 p  ⊢ (long)
  simp only [yy, ss]
  field_simp; ring

end TB
end

/-! ## What the tables of `numerics.py` compute -/
noncomputable section
namespace TB
open Finset Numerics

structure FineFacts : Prop where
  const : 7 ≤ LL ∧ 0 < eta ∧ 0 < kap ∧ kap ≤ 1 / 2 ∧ 0 < NL ∧ NI + 11 ≤ NE ∧ NF + 6 ≤ NE ∧ |Fc 0 - 1| ≤ eta ∧ defect ≤ eta
  small : ∀ v < 2, eta * ∑ b ∈ range 5, ∑ c ∈ range 7, ∑ a ∈ range 4, |ta v a b c| ≤ kap
  expo : ∀ m < NT, 0 ≤ lam m ∧ ∀ d < 7, (NT ≤ fwd m d ∨ back (fwd m d) d = m) ∧
    (NT ≤ back m d ∨ fwd (back m d) d = m ∧ lam m = lam (back m d) + (d : ℕ))
  zero : ∀ v < 2, ∀ o < 9, ndeg v o ≤ 7 ∧ band v o ≤ 2 ∧ ∀ n < NL + 3, ∀ l < NL, 0 < base o ∨ cn l 0 = 0 ∨ Kf v o n l 0 0 = 0
  term : ∀ v < 2, ∀ t < 48, wg v t = 0 ∨ 4 - base (tO t) + tM t < ndeg v (tO t) ∧
    ∀ n < NL + 3, ∀ l < NL, l ≤ n + band v (tO t) ∧ n ≤ l + band v (tO t) ∨ Ty t n l = 0
  one : ∀ l < NL, ∀ i < NI, cn l i ≤ NT ∧ ∀ n < NL + 3, n + 2 < l ∨ l + 2 < n ∨ ∀ d < 7, ∀ m < cn l i, fwd m d < bn n (i + d)
  two : ∀ n < NL + 3, ∀ i < NI + 7, bn n i ≤ NT ∧ ∀ a < 5, ∀ d < 7, ∀ m < bn n i, fwd m d < en n (i + a)
  three : ∀ n < NL + 3, xlow n + xnum n < NE ∧ ∀ j < NE, en n j ≤ NT ∧ (j = 0 ∨ en n j = 0 ∨ xlow n < j ∧ j ≤ xlow n + xnum n)
  tail : ∀ n < 4, ∀ j < NF, ∀ b < 5, ∀ c < 7, lam (pos (j + c)) = (j : ℕ) + (c : ℕ) ∧ pos (j + c) < en n (j + (b + 1))
  width : ∀ n < NL + 3, tnum n ≤ NT ∧ ∀ j < NE, en n j ≤ tnum n
  limits : ∀ n < NL + 3, shares n < 1
  main : Numerics.residual + slop < cw * (energy - slop) ∧ energy + slop < (klo - khi) / 4 * (moment - slop) ∧ khi ≤ klo

def Kg (v n i o d e : ℕ) : ℝ :=
  if d < ndeg v o ∧ e < min (n + band v o + 1) NL - (n - band v o) then Kf v o n (n - band v o + e) i d else 0
def shifted (N : ℕ) (cnt : ℕ → ℕ) (A : ℕ → ℕ → ℝ) (a d j m : ℕ) : ℝ :=
  if a ≤ j ∧ j - a < N ∧ back m d < cnt (j - a) then A (j - a) (back m d) else 0
def Bf (v n o j m : ℕ) : ℝ := if m < bn n j then ∑ d ∈ range (ndeg v o), ∑ e ∈ range (min (n + band v o + 1) NL - (n - band v o)),
  shifted NI (cn (n - band v o + e)) (fun i m => Kg v n i o d e * C (n - band v o + e) i m) d d j m else 0
def Ef (v n j m : ℕ) : ℝ := if m < en n j then ∑ o ∈ range 9, ∑ d ∈ range (base o + o / 3 + 1),
  shifted (NI + 7) (bn n) (fun i m => Zt i m o d * Bf v n o i m) (base o) d j m + tailpart v n j m else 0
def Yf (v n m i : ℕ) : ℝ := ∑ j ∈ range (xnum n - i), (if i + j < i then 0 else cauchy (fun a => cx (xlow n + a)) i (i + j)) *
  (∑ k ∈ range (en n (xlow n + (i + j) + 1) - m), (if m + k < m then 0 else cauchy ct m (m + k)) * Ef v n (xlow n + (i + j) + 1) (m + k) + huge v - huge v)
def inn (n v w : ℕ) : ℝ := 8 / (2 * n + 1) * ∑ m ∈ range (tnum n), ∑ i ∈ range (xnum n), ct m * cx (xlow n + i) * (Yf v n m i * Yf w n m i)

lemma share_eq (n : ℕ) : shares n = if inn n 0 0 ≤ most n ∧ least n ≤ inn n 1 1 ∧ inn n 1 1 ≤ Numerics.const 3 then inn n 0 1 else 1 := rfl

def ev2 (N : ℕ) (cnt : ℕ → ℕ) (A : ℕ → ℕ → ℝ) (G : ℕ → ℝ → ℝ) : ℝ := ∑ i ∈ range N, ∑ m ∈ range (cnt i), A i m * G i (lam m)

variable {N : ℕ} {cnt : ℕ → ℕ} {A A' : ℕ → ℕ → ℝ} {G G' : ℕ → ℝ → ℝ}

lemma ev2_congr (h : ∀ i, ∀ m < cnt i, A i m * G i (lam m) = A' i m * G' i (lam m)) : ev2 N cnt A G = ev2 N cnt A' G' :=
  sum_congr rfl fun i _ => sum_congr rfl fun m hm => h i m (mem_range.1 hm)
lemma ev2_sum (s : Finset ℕ) (B : ℕ → ℕ → ℕ → ℝ) (H : ℕ → ℕ → ℝ → ℝ)
    (h : ∀ i, ∀ m < cnt i, A i m * G i (lam m) = ∑ d ∈ s, B d i m * H d i (lam m)) : ev2 N cnt A G = ∑ d ∈ s, ev2 N cnt (B d) (H d) := by
  simp only [ev2]; symm
  --> ⊢ ∑ d ∈ s, ∑ i ∈ range N, ∑ m ∈ range (cnt i), B d i m * H d i (lam m) = ∑ i ∈ range N, ∑ m ∈ range (cnt i), A i m * G i (lam m)
  rw [sum_comm]; refine sum_congr rfl fun i _ => ?_
  --> i : ℕ;  x✝ : i ∈ range N
  --> ⊢ ∑ x ∈ s, ∑ m ∈ range (cnt i), B x i m * H x i (lam m) = ∑ m ∈ range (cnt i), A i m * G i (lam m)
  rw [sum_comm]; /-> ⊢ ∑ y ∈ range (cnt i), ∑ x ∈ s, B x i y * H x i (lam y) = ∑ m ∈ range (cnt i), A i m * G i (lam m) -/ exact sum_congr rfl fun m hm => (h i m (mem_range.1 hm)).symm
lemma ev2_sum' (s : Finset ℕ) (B : ℕ → ℕ → ℕ → ℝ) : ev2 N cnt (fun i m => ∑ d ∈ s, B d i m) G = ∑ d ∈ s, ev2 N cnt (B d) G :=
  ev2_sum s B (fun _ => G) fun _ _ _ => sum_mul _ _ _
lemma ev2_add : ev2 N cnt (fun i m => A i m + A' i m) G = ev2 N cnt A G + ev2 N cnt A' G := by simp only [ev2, add_mul, sum_add_distrib]

lemma ev2_shift (F : FineFacts) {N' a d : ℕ} {cnt' : ℕ → ℕ} (hd : d < 7) (hN : N + a ≤ N') (h1 : ∀ i < N', cnt' i ≤ NT)
    (h2 : ∀ i < N, cnt i ≤ NT ∧ ∀ m < cnt i, fwd m d < cnt' (i + a)) :
    ev2 N' cnt' (shifted N cnt A a d) G = ev2 N cnt A fun i x => G (i + a) (x + d) := by
  rw [ev2, ev2, ← sum_window (a := a) (n := N) _ (by omega) fun j _ h => sum_eq_zero fun m _ => by rw [shifted, if_neg (by omega), zero_mul]]
  --> ⊢ ∑ j ∈ range N, ∑ x ∈ range (cnt' (a + j)), shifted N cnt A a d (a + j) x * G (a + j) (lam x) = ∑ i ∈ range N, ∑ m ∈ range (cnt i), A i m * G (i + a) (lam m + ↑d)
  refine sum_congr rfl fun i hi => ?_
  --> i : ℕ;  hi : i ∈ range N
  --> ⊢ ∑ x ∈ range (cnt' (a + i)), shifted N cnt A a d (a + i) x * G (a + i) (lam x) = …
  rw [mem_range] at hi
  --> hi : i < N
  obtain ⟨h2, h3⟩ := h2 i hi
  --> h2 : cnt i ≤ NT;  h3 : ∀ m < cnt i, fwd m d < cnt' (i + a)
  have h1 := h1 (i + a) (by omega)
  --> h1 : cnt' (i + a) ≤ NT
  simp only [add_comm a, shifted, Nat.add_sub_cancel, Nat.le_add_left, hi, true_and, ite_mul, zero_mul, ← sum_filter]
  --> ⊢ ∑ a_1 ∈ range (cnt' (i + a)) with back a_1 d < cnt i, A i (back a_1 d) * G (i + a) (lam a_1) = …
  have f (m) (hm : m < cnt i) : back (fwd m d) d = m := ((F.expo m (by omega)).2 d hd).1.resolve_left (by have := h3 m hm; /-> m : ℕ;  hm : m < cnt i;  this : fwd m d < cnt' (i + a)  ⊢ ¬NT ≤ fwd m d -/ omega)
  have b (m) (hm : m < cnt' (i + a) ∧ back m d < cnt i) := ((F.expo m (by omega)).2 d hd).2.resolve_left (by omega)
  --> b : ∀ (m : ℕ), m < cnt' (i + a) ∧ back m d < cnt i → fwd (back m d) d = m ∧ lam m = lam (back m d) + ↑d
  refine sum_nbij' (back · d) (fwd · d) ?_ ?_ ?_ ?_ ?_ <;> simp only [mem_filter, mem_range] <;> intro m hm
  --> m : ℕ;  hm : m < cnt' (i + a) ∧ back m d < cnt i  ⊢ back m d < cnt i
  · exact hm.2
  --> m : ℕ;  hm : m < cnt i  ⊢ fwd m d < cnt' (i + a) ∧ back (fwd m d) d < cnt i
  · exact ⟨h3 m hm, by rwa [f m hm]⟩
  --> m : ℕ;  hm : m < cnt' (i + a) ∧ back m d < cnt i  ⊢ fwd (back m d) d = m
  · exact (b m hm).1
  --> m : ℕ;  hm : m < cnt i  ⊢ back (fwd m d) d = m
  · exact f m hm
  --> m : ℕ;  hm : m < cnt' (i + a) ∧ back m d < cnt i
  --> ⊢ A i (back m d) * G (i + a) (lam m) = A i (back m d) * G (i + a) (lam (back m d) + ↑d)
  · rw [(b m hm).2]

lemma cf_sum {h p m n : ℕ} (hm : m < 3) (hn : h + p + m < n) (k i v : ℝ) :
    ∑ d ∈ range n, cf h p m k i d * v ^ d = v ^ h * (1 - v) ^ p * fall m k i v := by
  have : fall m k i v = ∑ b ∈ range (m + 1), fcoef m k i b * v ^ b := by interval_cases m <;> simp [fall, fcoef, sum_range_succ] <;> ring
  rw [this, sub_eq_neg_add, add_pow, mul_sum _ _ (v ^ h), sum_mul_sum]
  --> ⊢ … = ∑ i_1 ∈ range (p + 1), ∑ j ∈ range (m + 1), v ^ h * ((-v) ^ i_1 * 1 ^ (p - i_1) * ↑(p.choose i_1)) * (fcoef m k i j * v ^ j)
  simp only [cf, sum_mul]
  --> ⊢ ∑ d ∈ range n, ∑ x ∈ range (p + 1), ∑ i_1 ∈ range (m + 1), (if h + x + i_1 = d then ↑(p.choose x) * (-1) ^ x * fcoef m k i i_1 else 0) * v ^ d = …
  rw [sum_comm]; refine sum_congr rfl fun a ha => ?_
  --> a : ℕ;  ha : a ∈ range (p + 1)
  --> ⊢ ∑ x ∈ range n, ∑ i_1 ∈ range (m + 1), (if h + a + i_1 = x then ↑(p.choose a) * (-1) ^ a * fcoef m k i i_1 else 0) * v ^ x = ∑ j ∈ range (m + 1), v ^ h * ((-v) ^ a * 1 ^ (p - a) * ↑(p.choose a)) * (fcoef m k i j * v ^ j)
  rw [sum_comm]; refine sum_congr rfl fun b hb => ?_
  --> b : ℕ;  hb : b ∈ range (m + 1)
  --> ⊢ ∑ x ∈ range n, (if h + a + b = x then ↑(p.choose a) * (-1) ^ a * fcoef m k i b else 0) * v ^ x = … * (fcoef m k i b * v ^ b)
  simp only [ite_mul, zero_mul, sum_ite_eq, mem_range] at *
  --> ha : a < p + 1;  hb : b < m + 1  ⊢ (if h + a + b < n then … * v ^ (h + a + b) else 0) = …
  rw [if_pos (by omega)]; /-> ⊢ ↑(p.choose a) * (-1) ^ a * fcoef m k i b * v ^ (h + a + b) = v ^ h * ((-v) ^ a * 1 ^ (p - a) * ↑(p.choose a)) * (fcoef m k i b * v ^ b) -/ ring

lemma code_ok : ∀ t < 48, tO t < 9 ∧ base (tO t) + tH t ≤ 4 ∧ tM t < 3 ∧ tA t < 3 ∧ tB t < 3 := by decide +kernel

def facT (x t : ℝ) (o : ℕ) (μ : ℝ) : ℝ := (x * (1 - t)) ^ base o * fall (o / 3) 3 μ t
def facU (u : ℝ) (τ i : ℕ) : ℝ := u ^ tH τ * (1 - u) ^ (4 - base (tO τ) - tH τ) * fall (tM τ) 4 i u

lemma stage_one (F : FineFacts) {v n o : ℕ} (hv : v < 2) (hn : n < NL + 3) (ho : o < 9) (x : ℝ) {t : ℝ} (ht : 0 < t) (g : ℝ → ℝ) :
    ev2 (NI + 7) (bn n) (Bf v n o) (fun i e => x ^ i * t ^ e * g (e - i)) = ∑ l ∈ range NL, ev2 NI (cn l) (C l) fun i e =>
      x ^ i * t ^ e * g (e - i) * ∑ τ ∈ range 48, if tO τ = o then wg v τ * Ty τ n l * facU (x * t) τ i else 0 := by
  obtain ⟨z1, z2, -⟩ := F.zero v hv o ho
  --> z1 : ndeg v o ≤ 7;  z2 : band v o ≤ 2
  rw [ev2_congr (G' := fun i e => x ^ i * t ^ e * g (e - i)) fun i m h => by rw [Bf, if_pos h]]
  --> ⊢ (ev2 (NI + 7) (bn n) (fun i m => ∑ d ∈ range (ndeg v o), ∑ e ∈ range (min (n + band v o + 1) NL - (n - band v o)), shifted NI (cn (n - band v o + e)) (fun i m => Kg v n i o d e * C (n - band v o + e) i m) d d i m) …) = …
  simp only [ev2_sum']
  --> ⊢ (∑ x_1 ∈ range (ndeg v o), ∑ d ∈ …, ev2 (NI + 7) (bn n) (shifted NI (cn (n - band v o + d)) (fun i m => Kg v n i o x_1 d * C (n - band v o + d) i m) x_1 x_1) …) = …
  rw [sum_comm, ← sum_window (N := NL) (a := n - band v o) (n := min (n + band v o + 1) NL - (n - band v o)) _ (by omega)]
  --> ⊢ (∑ y ∈ …, ∑ x_1 ∈ range (ndeg v o), ev2 (NI + 7) (bn n) (shifted NI (cn (n - band v o + y)) (fun i m => Kg v n i o x_1 y * C (n - band v o + y) i m) x_1 x_1) …) = ∑ j ∈ range (min (n + band v o + 1) NL - (n - band v o)), ev2 NI (cn (n - band v o + j)) (C (n - band v o + j)) fun i e => x ^ i * t ^ e * g (e - ↑i) * ∑ τ ∈ range 48, if tO τ = o then wg v τ * Ty τ n (n - band v o + j) * facU (x * t) τ i else 0
  · refine sum_congr rfl fun e he => ?_
    --> e : ℕ;  he : e ∈ range (min (n + band v o + 1) NL - (n - band v o))
    --> ⊢ (∑ x_1 ∈ range (ndeg v o), ev2 (NI + 7) (bn n) (shifted NI (cn (n - band v o + e)) (fun i m => Kg v n i o x_1 e * C (n - band v o + e) i m) x_1 x_1) …) = ev2 NI (cn (n - band v o + e)) (C (n - band v o + e)) fun i e_1 => x ^ i * t ^ e_1 * g (e_1 - ↑i) * ∑ τ ∈ range 48, if tO τ = o then wg v τ * Ty τ n (n - band v o + e) * facU (x * t) τ i else 0
    rw [mem_range] at he
    --> he : e < min (n + band v o + 1) NL - (n - band v o)
    rw [sum_congr rfl fun d hd => ev2_shift F (by rw [mem_range] at hd; omega) (by rw [mem_range] at hd; omega) (fun i hi => (F.two n hn i hi).1) fun i hi =>
      have k := F.one (n - band v o + e) (by omega) i hi
      ⟨k.1, ((k.2 n hn).resolve_left (by omega)).resolve_left (by omega) d (by rw [mem_range] at hd; /-> d : ℕ;  hd : d < ndeg v o;  i : ℕ;  hi : i < NI;  k : cn (n - band v o + e) i ≤ NT ∧ ∀ n_1 < NL + 3, n_1 + 2 < n - band v o + e ∨ n - band v o + e + 2 < n_1 ∨ ∀ d < 7, ∀ m < cn (n - band v o + e) i, fwd m d < bn n_1 (i + d)  ⊢ d < 7 -/ omega)⟩]
    --> ⊢ (∑ d ∈ range (ndeg v o), ev2 NI (cn (n - band v o + e)) (fun i m => Kg v n i o d e * C (n - band v o + e) i m) fun i x_1 => x ^ (i + d) * t ^ (x_1 + ↑d) * g (x_1 + ↑d - ↑(i + d))) = …
    refine (ev2_sum _ _ _ fun i m _ => ?_).symm
    --> i m : ℕ;  x✝ : m < cn (n - band v o + e) i
    --> ⊢ C (n - band v o + e) i m * (x ^ i * t ^ lam m * g (lam m - ↑i) * …) = ∑ d ∈ range (ndeg v o), Kg v n i o d e * C (n - band v o + e) i m * (x ^ (i + d) * t ^ (lam m + ↑d) * g (lam m + ↑d - ↑(i + d)))
    have : (∑ τ ∈ range 48, if tO τ = o then wg v τ * Ty τ n (n - band v o + e) * facU (x * t) τ i else 0) =
        ∑ d ∈ range (ndeg v o), Kf v o n (n - band v o + e) i d * (x * t) ^ d := by
      simp only [Kf, sum_mul]
      --> ⊢ … = ∑ d ∈ range (ndeg v o), ∑ i_1 ∈ range 48, (if tO i_1 = o then wg v i_1 * Ty i_1 n (n - band v o + e) * Ru i_1 i d else 0) * (x * t) ^ d
      rw [sum_comm]; refine sum_congr rfl fun τ hτ => ?_
      --> τ : ℕ;  hτ : τ ∈ range 48
      --> ⊢ (if tO τ = o then … else 0) = ∑ x_1 ∈ range (ndeg v o), (if tO τ = o then wg v τ * Ty τ n (n - band v o + e) * Ru τ i x_1 else 0) * (x * t) ^ x_1
      split_ifs with h
      --> h : tO τ = o  ⊢ … = ∑ x_1 ∈ range (ndeg v o), … * (x * t) ^ x_1
      · have a := code_ok τ (mem_range.1 hτ)
        --> a : tO τ < 9 ∧ base (tO τ) + tH τ ≤ 4 ∧ tM τ < 3 ∧ tA τ < 3 ∧ tB τ < 3
        rcases F.term v hv τ (mem_range.1 hτ) with b | ⟨b, -⟩
        --> b : wg v τ = 0
        · simp [b]
        --> b : 4 - base (tO τ) + tM τ < ndeg v (tO τ)
        subst h
        --> ho : tO τ < 9;  z1 : ndeg v (tO τ) ≤ 7;  z2 : band v (tO τ) ≤ 2
        --> he : e < min (n + band v (tO τ) + 1) NL - (n - band v (tO τ));  x✝ : m < cn (n - band v (tO τ) + e) i
        --> ⊢ wg v τ * Ty τ n (n - band v (tO τ) + e) * facU (x * t) τ i = ∑ x_1 ∈ range (ndeg v (tO τ)), wg v τ * Ty τ n (n - band v (tO τ) + e) * Ru τ i x_1 * (x * t) ^ x_1
        rw [facU, ← cf_sum (n := ndeg v (tO τ)) (by omega) (by omega)]; /-> ⊢ … * ∑ d ∈ range (ndeg v (tO τ)), cf (tH τ) (4 - base (tO τ) - tH τ) (tM τ) 4 (↑i) d * (x * t) ^ d = … -/ simp only [mul_sum, Ru, mul_assoc]
      --> h : ¬tO τ = o  ⊢ 0 = ∑ x_1 ∈ range (ndeg v o), 0 * (x * t) ^ x_1
      · simp
    rw [this, mul_sum, mul_sum]
    --> ⊢ ∑ i_1 ∈ range (ndeg v o), C (n - band v o + e) i m * (x ^ i * t ^ lam m * g (lam m - ↑i) * (Kf v o n (n - band v o + e) i i_1 * (x * t) ^ i_1)) = …
    refine sum_congr rfl fun d hd => ?_
    --> d : ℕ;  hd : d ∈ range (ndeg v o)
    --> ⊢ C (n - band v o + e) i m * (x ^ i * t ^ lam m * g (lam m - ↑i) * (Kf v o n (n - band v o + e) i d * (x * t) ^ d)) = …
    rw [Kg, if_pos ⟨mem_range.1 hd, he⟩, Real.rpow_add_natCast ht.ne', Nat.cast_add, add_sub_add_right_eq_sub]; /-> ⊢ … = Kf v o n (n - band v o + e) i d * C (n - band v o + e) i m * (x ^ (i + d) * (t ^ lam m * t ^ d) * g (lam m - ↑i)) -/ ring
  --> ⊢ ∀ i < NL, i < n - band v o ∨ n - band v o + … ≤ i → (ev2 NI (cn i) (C i) fun i_1 e => x ^ i_1 * t ^ e * g (e - ↑i_1) * ∑ τ ∈ range 48, if tO τ = o then wg v τ * Ty τ n i * facU (x * t) τ i_1 else 0) = 0
  · intro l hl h
    --> l : ℕ;  hl : l < NL
    --> h : l < n - band v o ∨ n - band v o + (min (n + band v o + 1) NL - (n - band v o)) ≤ l
    --> ⊢ (ev2 NI (cn l) (C l) fun i e => x ^ i * t ^ e * g (e - ↑i) * ∑ τ ∈ range 48, if tO τ = o then wg v τ * Ty τ n l * facU (x * t) τ i else 0) = 0
    refine sum_eq_zero fun i _ => sum_eq_zero fun m _ => mul_eq_zero_of_right _ (mul_eq_zero_of_right _ (sum_eq_zero fun τ hτ => ite_eq_right_iff.2 ?_))
    --> i : ℕ;  x✝¹ : i ∈ range NI;  m : ℕ;  x✝ : m ∈ range (cn l i);  τ : ℕ;  hτ : τ ∈ range 48
    --> ⊢ tO τ = o → wg v τ * Ty τ n l * facU (x * t) τ i = 0
    rintro rfl
    --> ho : tO τ < 9;  z1 : ndeg v (tO τ) ≤ 7;  z2 : band v (tO τ) ≤ 2
    --> h : l < n - band v (tO τ) ∨ n - band v (tO τ) + (min (n + band v (tO τ) + 1) NL - (n - band v (tO τ))) ≤ l
    rcases F.term v hv τ (mem_range.1 hτ) with b | ⟨-, b⟩
    --> b : wg v τ = 0
    · simp [b]
    --> b : ∀ n < NL + 3, ∀ l < NL, l ≤ n + band v (tO τ) ∧ n ≤ l + band v (tO τ) ∨ Ty τ n l = 0
    · simp [(b n hn l hl).resolve_left (by omega)]

def Fsum (u : ℝ) : ℝ := ∑ j ∈ range NF, Fc j * u ^ j

lemma stage_tail (F : FineFacts) (v n : ℕ) (x t : ℝ) : ev2 NE (en n) (tailpart v n) (fun j e => x ^ j * t ^ e) =
    ∑ b ∈ range 5, ∑ c ∈ range 7, ∑ a ∈ range 4, x * Fsum (x * t) * (ta v a b c * (x ^ b * t ^ c)) * ypow a n := by
  unfold tailpart
  --> ⊢ (ev2 NE (en n) (fun j m => if n < 4 then ∑ b ∈ range 5, ∑ c ∈ range 7, if b + 1 ≤ j ∧ j - (b + 1) < NF ∧ pos (j - (b + 1) + c) = m then Fc (j - (b + 1)) * ∑ a ∈ range 4, ta v a b c * ypow a n else 0 else 0) fun j e => x ^ j * t ^ e) = …
  by_cases hn : n < 4
  --> hn : n < 4
  · simp only [if_pos hn, ev2_sum']
    --> ⊢ (∑ x_1 ∈ range 5, ∑ d ∈ range 7, ev2 NE (en n) (fun i m => if x_1 + 1 ≤ i ∧ i - (x_1 + 1) < NF ∧ pos (i - (x_1 + 1) + d) = m then Fc (i - (x_1 + 1)) * ∑ a ∈ range 4, ta v a x_1 d * ypow a n else 0) fun j e => x ^ j * t ^ e) = …
    refine sum_congr rfl fun b hb => sum_congr rfl fun c hc => ?_
    --> b : ℕ;  hb : b ∈ range 5;  c : ℕ;  hc : c ∈ range 7
    --> ⊢ (ev2 NE (en n) (fun i m => if b + 1 ≤ i ∧ i - (b + 1) < NF ∧ pos (i - (b + 1) + c) = m then Fc (i - (b + 1)) * ∑ a ∈ range 4, ta v a b c * ypow a n else 0) fun j e => x ^ j * t ^ e) = …
    rw [mem_range] at hb hc
    --> hb : b < 5;  hc : c < 7
    have := F.const.2.2.2.2.2.2.1
    --> this : NF + 6 ≤ NE
    rw [ev2, ← sum_window (a := b + 1) (n := NF) _ (by omega) fun j _ h => sum_eq_zero fun m _ => by rw [if_neg (by omega), zero_mul]]
    --> ⊢ ∑ j ∈ range NF, ∑ x_1 ∈ range (en n (b + 1 + j)), (if b + 1 ≤ b + 1 + j ∧ b + 1 + j - (b + 1) < NF ∧ pos (b + 1 + j - (b + 1) + c) = x_1 then Fc (b + 1 + j - (b + 1)) * … else 0) * (x ^ (b + 1 + j) * t ^ lam x_1) = …
    conv_rhs => simp only [Fsum, mul_sum, sum_mul]; rw [sum_comm]
    --> ⊢ … = ∑ y ∈ range NF, ∑ x_1 ∈ range 4, x * (Fc y * (x * t) ^ y) * (ta v x_1 b c * (x ^ b * t ^ c)) * ypow x_1 n
    refine sum_congr rfl fun j hj => ?_
    --> j : ℕ;  hj : j ∈ range NF
    --> ⊢ … = ∑ x_1 ∈ range 4, x * (Fc j * (x * t) ^ j) * (ta v x_1 b c * (x ^ b * t ^ c)) * ypow x_1 n
    rw [mem_range] at hj
    --> hj : j < NF
    obtain ⟨h1, h2⟩ := F.tail n hn j hj b hb c hc
    --> h1 : lam (pos (j + c)) = ↑j + ↑c;  h2 : pos (j + c) < en n (j + (b + 1))
    simp only [add_comm (b + 1), Nat.add_sub_cancel, Nat.le_add_left, hj, true_and, ite_mul, zero_mul, sum_ite_eq, mem_range, if_pos h2, h1]
    --> ⊢ (Fc j * …) * (x ^ (j + (b + 1)) * t ^ (↑j + ↑c)) = …
    rw [← Nat.cast_add, Real.rpow_natCast, mul_sum, sum_mul]
    --> ⊢ ∑ i ∈ range 4, Fc j * (ta v i b c * ypow i n) * (x ^ (j + (b + 1)) * t ^ (j + c)) = …
    exact sum_congr rfl fun a _ => by ring
  --> hn : ¬n < 4
  · simp only [if_neg hn, ev2, zero_mul, sum_const_zero]
    --> ⊢ 0 = ∑ b ∈ range 5, ∑ c ∈ range 7, ∑ a ∈ range 4, x * Fsum (x * t) * (ta v a b c * (x ^ b * t ^ c)) * ypow a n
    refine (sum_eq_zero fun _ _ => sum_eq_zero fun _ _ => sum_eq_zero fun a ha => ?_).symm
    --> x✝² : x✝³ ∈ range 5;  x✝ : x✝¹ ∈ range 7;  a : ℕ;  ha : a ∈ range 4
    --> ⊢ x * Fsum (x * t) * (ta v a x✝³ x✝¹ * (x ^ x✝³ * t ^ x✝¹)) * ypow a n = 0
    rw [mem_range] at ha
    --> ha : a < 4
    rw [ypow, if_neg (by omega), if_neg (by omega), mul_zero]

lemma stage_two (F : FineFacts) {v n : ℕ} (hv : v < 2) (hn : n < NL + 3) (x : ℝ) {t : ℝ} (ht : 0 < t) :
    ev2 NE (en n) (Ef v n) (fun j e => x ^ j * t ^ e) = (∑ l ∈ range NL, ev2 NI (cn l) (C l) fun i e =>
      ∑ τ ∈ range 48, x ^ i * t ^ e * (wg v τ * facT x t (tO τ) (e - i) * facU (x * t) τ i) * Ty τ n l) +
      ev2 NE (en n) (tailpart v n) fun j e => x ^ j * t ^ e := by
  rw [ev2_congr (A := Ef v n) (G' := fun i e => x ^ i * t ^ e) fun i m h => by rw [Ef, if_pos h], ev2_add]
  --> ⊢ ((ev2 NE (en n) (fun i m => ∑ o ∈ range 9, ∑ d ∈ range (base o + o / 3 + 1), shifted (NI + 7) (bn n) (fun i m => Zt i m o d * Bf v n o i m) (base o) d i m) fun i e => x ^ i * t ^ e) + ev2 NE (en n) (tailpart v n) fun i e => x ^ i * t ^ e) = …
  congr 1
  --> ⊢ … = ∑ l ∈ range NL, …
  simp only [ev2_sum']
  --> ⊢ (∑ x_1 ∈ range 9, ∑ d ∈ range (base x_1 + x_1 / 3 + 1), ev2 NE (en n) (shifted (NI + 7) (bn n) (fun i m => Zt i m x_1 d * Bf v n x_1 i m) (base x_1) d) fun i e => x ^ i * t ^ e) = …
  have k (o) (ho : o ∈ range 9) : ∑ d ∈ range (base o + o / 3 + 1), ev2 NE (en n) (shifted (NI + 7) (bn n) (fun i m => Zt i m o d * Bf v n o i m) (base o) d)
      (fun j e => x ^ j * t ^ e) = ev2 (NI + 7) (bn n) (Bf v n o) fun i e => x ^ i * t ^ e * facT x t o (e - i) := by
    rw [mem_range] at ho
    --> ho : o < 9
    have b : base o < 5 := by unfold base; /-> ⊢ 2 + o / 3 - o % 3 < 5 -/ omega
    have := F.const.2.2.2.2.2.1
    --> this : NI + 11 ≤ NE
    rw [sum_congr rfl fun d hd => ev2_shift F (by rw [mem_range] at hd; omega) (by omega) (fun j hj => ((F.three n hn).2 j hj).1) fun i hi =>
      ⟨(F.two n hn i hi).1, (F.two n hn i hi).2 _ b d (by rw [mem_range] at hd; /-> d : ℕ;  hd : d < base o + o / 3 + 1;  i : ℕ;  hi : i < NI + 7  ⊢ d < 7 -/ omega)⟩]
    --> ⊢ (∑ d ∈ range (base o + o / 3 + 1), ev2 (NI + 7) (bn n) … fun i x_1 => x ^ (i + base o) * t ^ (x_1 + ↑d)) = …
    refine (ev2_sum _ _ _ fun i m _ => ?_).symm
    --> i m : ℕ;  x✝ : m < bn n i
    --> ⊢ Bf v n o i m * (x ^ i * t ^ lam m * facT x t o (lam m - ↑i)) = ∑ d ∈ range (base o + o / 3 + 1), Zt i m o d * Bf v n o i m * (x ^ (i + base o) * t ^ (lam m + ↑d))
    have := cf_sum (h := 0) (p := base o) (m := o / 3) (n := base o + o / 3 + 1) (by omega) (by omega) 3 (lam m - i) t
    --> this : ∑ d ∈ range (base o + o / 3 + 1), cf 0 (base o) (o / 3) 3 (lam m - ↑i) d * t ^ d = t ^ 0 * (1 - t) ^ base o * fall (o / 3) 3 (lam m - ↑i) t
    rw [pow_zero, one_mul] at this
    --> this : … = (1 - t) ^ base o * fall (o / 3) 3 (lam m - ↑i) t
    rw [facT, mul_pow, mul_assoc (x ^ base o), ← this]
    --> ⊢ Bf v n o i m * (x ^ i * t ^ lam m * (x ^ base o * ∑ d ∈ range (base o + o / 3 + 1), cf 0 (base o) (o / 3) 3 (lam m - ↑i) d * t ^ d)) = …
    simp only [mul_sum]
    --> ⊢ ∑ i_1 ∈ range (base o + o / 3 + 1), Bf v n o i m * (x ^ i * t ^ lam m * (x ^ base o * (cf 0 (base o) (o / 3) 3 (lam m - ↑i) i_1 * t ^ i_1))) = …
    exact sum_congr rfl fun d _ => by rw [Zt, Real.rpow_add_natCast ht.ne']; /-> d : ℕ;  x✝ : d ∈ range (base o + o / 3 + 1)  ⊢ Bf v n o i m * (x ^ i * t ^ lam m * (x ^ base o * (cf 0 (base o) (o / 3) 3 (lam m - ↑i) d * t ^ d))) = cf 0 (base o) (o / 3) 3 (lam m - ↑i) d * Bf v n o i m * (x ^ (i + base o) * (t ^ lam m * t ^ d)) -/ ring
  rw [sum_congr rfl fun o ho => (k o ho).trans (stage_one F hv hn (mem_range.1 ho) x ht _), sum_comm]
  --> ⊢ (∑ y ∈ range NL, ∑ x_1 ∈ range 9, ev2 NI (cn y) (C y) fun i e => x ^ i * t ^ e * facT x t x_1 (e - ↑i) * ∑ τ ∈ range 48, if tO τ = x_1 then wg v τ * Ty τ n y * facU (x * t) τ i else 0) = …
  refine sum_congr rfl fun l _ => (ev2_sum _ _ _ fun i m _ => ?_).symm
  --> l : ℕ;  x✝¹ : l ∈ range NL;  i m : ℕ;  x✝ : m < cn l i
  --> ⊢ C l i m * ∑ τ ∈ range 48, x ^ i * t ^ lam m * (wg v τ * facT x t (tO τ) (lam m - ↑i) * facU (x * t) τ i) * Ty τ n l = ∑ d ∈ range 9, C l i m * (x ^ i * t ^ lam m * facT x t d (lam m - ↑i) * ∑ τ ∈ range 48, if tO τ = d then wg v τ * Ty τ n l * facU (x * t) τ i else 0)
  simp only [mul_sum]
  --> ⊢ ∑ i_1 ∈ range 48, C l i m * (x ^ i * t ^ lam m * (wg v i_1 * facT x t (tO i_1) (lam m - ↑i) * facU (x * t) i_1 i) * Ty i_1 n l) = ∑ x_1 ∈ range 9, ∑ i_1 ∈ range 48, C l i m * (x ^ i * t ^ lam m * facT x t x_1 (lam m - ↑i) * if tO i_1 = x_1 then wg v i_1 * Ty i_1 n l * facU (x * t) i_1 i else 0)
  rw [sum_comm]; refine sum_congr rfl fun τ hτ => ?_
  --> τ : ℕ;  hτ : τ ∈ range 48
  --> ⊢ C l i m * (x ^ i * t ^ lam m * (wg v τ * facT x t (tO τ) (lam m - ↑i) * facU (x * t) τ i) * Ty τ n l) = ∑ x_1 ∈ range 9, C l i m * (… * if tO τ = x_1 then wg v τ * Ty τ n l * facU (x * t) τ i else 0)
  simp only [mul_ite, mul_zero, sum_ite_eq, mem_range, if_pos (code_ok τ (mem_range.1 hτ)).1]; /-> ⊢ … = C l i m * (x ^ i * t ^ lam m * facT x t (tO τ) (lam m - ↑i) * (wg v τ * Ty τ n l * facU (x * t) τ i)) -/ ring

def yop (k l : ℕ) (y : ℝ) : ℝ :=
  if k = 0 then LP l y else if k = 1 then (1 - y * y) * LD l y else if k = 2 then (1 - y * y) * LDD l y - 2 * y * LD l y else y * LP l y

lemma yop_eq {k : ℕ} (hk : k < 4) (l : ℕ) (y : ℝ) : ∑ d ∈ range 2, yby k l d * LP (yto k l d) y = yop k l y := by
  obtain ⟨a, b⟩ := leg_rec l y
  --> a : y * LP l y = ↑l / (2 * ↑l + 1) * LP (l - 1) y + (↑l + 1) / (2 * ↑l + 1) * LP (l + 1) y
  --> b : (1 - y * y) * LD l y = ↑l * (↑l + 1) / (2 * ↑l + 1) * (LP (l - 1) y - LP (l + 1) y)
  rw [yop, (leg_ode l y).2, a, b]
  --> ⊢ … = if k = 0 then LP l y else if k = 1 then ↑l * (↑l + 1) / (2 * ↑l + 1) * (LP (l - 1) y - LP (l + 1) y) else if k = 2 then -(↑l * (↑l + 1)) * LP l y else ↑l / (2 * ↑l + 1) * LP (l - 1) y + (↑l + 1) / (2 * ↑l + 1) * LP (l + 1) y
  interval_cases k <;> simp [sum_range_succ, yby, yto]; /-> hk : 1 < 4  ⊢ ↑l * (↑l + 1) / (2 * ↑l + 1) * LP (l - 1) y + ↑l * (↑l + 1) / (2 * ↑l + 1) * (1 - 2) * LP (l + 1) y = … -/ ring

lemma Ty_sum {τ l : ℕ} (hτ : τ < 48) (hl : l < NL) (y : ℝ) : ∑ n ∈ range (NL + 3), Ty τ n l * LP n y = y ^ tA τ * yop (tB τ) l y := by
  obtain ⟨-, -, -, ha, hb⟩ := code_ok τ hτ
  --> ha : tA τ < 3;  hb : tB τ < 3
  have le (k l) {d} (h : d ∈ range 2) : yto k l d ≤ l + 1 := by rw [mem_range] at h; unfold yto; /-> h : d < 2  ⊢ (if k % 2 = 1 then l + 2 * d - 1 else l) ≤ l + 1 -/ split_ifs <;> omega
  have s (q : Prop) [Decidable q] (l : ℕ) : ∑ d ∈ range 2, yby (if q then 3 else 0) l d * LP (yto (if q then 3 else 0) l d) y = LP l y * if q then y else 1 := by
    split_ifs <;> rw [yop_eq (by omega)] <;> simp [yop, mul_comm]
  have e (f g h) : ∑ n ∈ range (NL + 3), ymat f g h n l * LP n y = ∑ a ∈ range 2, yby f l a * ∑ b ∈ range 2, yby g (yto f l a) b *
      ∑ c ∈ range 2, yby h (yto g (yto f l a) b) c * LP (yto h (yto g (yto f l a) b) c) y := by
    simp only [ymat, sum_mul, mul_sum]
    --> ⊢ ∑ n ∈ range (NL + 3), ∑ x ∈ range 2, ∑ x_1 ∈ range 2, ∑ i ∈ range 2, (if yto h (yto g (yto f l x) x_1) i = n then yby f ↑l ↑x * yby g ↑(yto f l x) ↑x_1 * yby h ↑(yto g (yto f l x) x_1) ↑i else 0) * LP n y = ∑ x ∈ range 2, ∑ x_1 ∈ range 2, ∑ i ∈ range 2, yby f ↑l ↑x * (yby g ↑(yto f l x) ↑x_1 * (yby h ↑(yto g (yto f l x) x_1) ↑i * LP (yto h (yto g (yto f l x) x_1) i) y))
    rw [sum_comm]; refine sum_congr rfl fun a ha => ?_
    --> a : ℕ;  ha : a ∈ range 2
    --> ⊢ ∑ x ∈ range (NL + 3), ∑ x_1 ∈ range 2, ∑ i ∈ range 2, (if yto h (yto g (yto f l a) x_1) i = x then yby f ↑l ↑a * yby g ↑(yto f l a) ↑x_1 * yby h ↑(yto g (yto f l a) x_1) ↑i else 0) * LP x y = ∑ x ∈ range 2, ∑ i ∈ range 2, yby f ↑l ↑a * (yby g ↑(yto f l a) ↑x * (yby h ↑(yto g (yto f l a) x) ↑i * LP (yto h (yto g (yto f l a) x) i) y))
    rw [sum_comm]; refine sum_congr rfl fun b hb => ?_
    --> b : ℕ;  hb : b ∈ range 2
    --> ⊢ ∑ x ∈ range (NL + 3), ∑ i ∈ range 2, (if yto h (yto g (yto f l a) b) i = x then yby f ↑l ↑a * yby g ↑(yto f l a) ↑b * yby h ↑(yto g (yto f l a) b) ↑i else 0) * LP x y = ∑ i ∈ range 2, yby f ↑l ↑a * (yby g ↑(yto f l a) ↑b * (yby h ↑(yto g (yto f l a) b) ↑i * LP (yto h (yto g (yto f l a) b) i) y))
    rw [sum_comm]; refine sum_congr rfl fun c hc => ?_
    --> c : ℕ;  hc : c ∈ range 2
    --> ⊢ ∑ x ∈ range (NL + 3), (if yto h (yto g (yto f l a) b) c = x then yby f ↑l ↑a * yby g ↑(yto f l a) ↑b * yby h ↑(yto g (yto f l a) b) ↑c else 0) * LP x y = yby f ↑l ↑a * (yby g ↑(yto f l a) ↑b * (yby h ↑(yto g (yto f l a) b) ↑c * LP (yto h (yto g (yto f l a) b) c) y))
    simp only [ite_mul, zero_mul, sum_ite_eq, mem_range]
    --> ⊢ (if yto h (yto g (yto f l a) b) c < NL + 3 then … * … else 0) = yby f ↑l ↑a * (yby g ↑(yto f l a) ↑b * (yby h ↑(yto g (yto f l a) b) ↑c * LP (yto h (yto g (yto f l a) b) c) y))
    rw [if_pos (by linarith [le f l ha, le g (yto f l a) hb, le h (yto g (yto f l a) b) hc])]; /-> ⊢ yby f ↑l ↑a * yby g ↑(yto f l a) ↑b * yby h ↑(yto g (yto f l a) b) ↑c * LP (yto h (yto g (yto f l a) b) c) y = yby f ↑l ↑a * (yby g ↑(yto f l a) ↑b * (yby h ↑(yto g (yto f l a) b) ↑c * LP (yto h (yto g (yto f l a) b) c) y)) -/ ring
  simp only [Ty, e, s, ← mul_assoc, ← sum_mul, yop_eq (hb.trans (by omega : 3 < 4))]
  --> ⊢ ((yop (tB τ) l y * if 0 < tA τ then y else 1) * if 1 < tA τ then y else 1) = y ^ tA τ * yop (tB τ) l y
  interval_cases tA τ <;> simp <;> ring

/-- The polynomial that the tables hold for the combination `v`. -/
def Gf (v : ℕ) (z : R3) : ℝ := ∑ n ∈ range (NL + 3),
  (∑ a ∈ range (xnum n) ×ˢ range NT, Ef v n (xlow n + a.1 + 1) a.2 * (z.1 ^ (xlow n + a.1) * z.2.1 ^ lam a.2)) * LP n z.2.2
def Af (v : ℕ) (z : R3) : ℝ := ∑ b ∈ range 5, ∑ c ∈ range 7, ∑ a ∈ range 4, ta v a b c * (z.1 ^ b * z.2.1 ^ c * z.2.2 ^ a)

lemma Ef_zero (F : FineFacts) {v n : ℕ} (hv : v < 2) (hn : n < NL + 3) (m : ℕ) : Ef v n 0 m = 0 := by
  refine ite_eq_right_iff.2 fun _ => ?_
  --> x✝ : m < en n 0
  --> ⊢ ∑ o ∈ range 9, ∑ d ∈ range (base o + o / 3 + 1), shifted (NI + 7) (bn n) (fun i m => Zt i m o d * Bf v n o i m) (base o) d 0 m + tailpart v n 0 m = 0
  rw [show tailpart v n 0 m = 0 by simp [tailpart], add_zero]
  --> ⊢ ∑ o ∈ range 9, ∑ d ∈ range (base o + o / 3 + 1), shifted (NI + 7) (bn n) (fun i m => Zt i m o d * Bf v n o i m) (base o) d 0 m = 0
  refine sum_eq_zero fun o ho => sum_eq_zero fun d _ => ite_eq_right_iff.2 fun h => mul_eq_zero_of_right _ ?_
  --> o : ℕ;  ho : o ∈ range 9;  d : ℕ;  x✝ : d ∈ range (base o + o / 3 + 1)
  --> h : base o ≤ 0 ∧ 0 - base o < NI + 7 ∧ back m d < bn n (0 - base o)
  --> ⊢ Bf v n o (0 - base o) (back m d) = 0
  rw [Nat.zero_sub]
  --> ⊢ Bf v n o 0 (back m d) = 0
  refine ite_eq_right_iff.2 fun _ => sum_eq_zero fun d' _ => sum_eq_zero fun e _ => ite_eq_right_iff.2 fun k => mul_eq_zero_of_left (ite_eq_right_iff.2 fun g => ?_) _
  --> x✝² : back m d < bn n 0;  d' : ℕ;  x✝¹ : d' ∈ range (ndeg v o);  e : ℕ
  --> x✝ : e ∈ range (min (n + band v o + 1) NL - (n - band v o))
  --> k : d' ≤ 0 ∧ 0 - d' < NI ∧ back (back m d) d' < cn (n - band v o + e) (0 - d')
  --> g : d' < ndeg v o ∧ e < min (n + band v o + 1) NL - (n - band v o)
  --> ⊢ Kf v o n (n - band v o + e) (0 - d') d' = 0
  obtain rfl : d' = 0 := by omega
  --> ⊢ Kf v o n (n - band v o + e) (0 - 0) 0 = 0
  have := k.2.2
  --> this : back (back m d) 0 < cn (n - band v o + e) (0 - 0)
  rw [Nat.zero_sub] at this
  --> this : back (back m d) 0 < cn (n - band v o + e) 0
  exact (((F.zero v hv o (mem_range.1 ho)).2.2 n hn _ (by omega)).resolve_left (by omega)).resolve_left (by omega)

lemma Gf_eq (F : FineFacts) {v : ℕ} (hv : v < 2) (x y : ℝ) {t : ℝ} (ht : 0 < t) :
    x * Gf v (x, t, y) = (∑ l ∈ range NL, ev2 NI (cn l) (C l) fun i e =>
      ∑ τ ∈ range 48, x ^ i * t ^ e * (wg v τ * facT x t (tO τ) (e - i) * facU (x * t) τ i) * (y ^ tA τ * yop (tB τ) l y)) +
      x * Fsum (x * t) * Af v (x, t, y) := by
  have : x * Gf v (x, t, y) = ∑ n ∈ range (NL + 3), ev2 NE (en n) (Ef v n) (fun j e => x ^ j * t ^ e) * LP n y := by
    rw [Gf, mul_sum]; refine sum_congr rfl fun n hn => ?_
    --> n : ℕ;  hn : n ∈ range (NL + 3)
    --> ⊢ x * ((∑ a ∈ range (xnum n) ×ˢ range NT, Ef v n (xlow n + a.1 + 1) a.2 * ((x, t, y).1 ^ (xlow n + a.1) * (x, t, y).2.1 ^ lam a.2)) * LP n (x, t, y).2.2) = …
    rw [mem_range] at hn
    --> hn : n < NL + 3
    obtain ⟨h1, h2⟩ := F.three n hn
    --> h1 : xlow n + xnum n < NE
    --> h2 : ∀ j < NE, en n j ≤ NT ∧ (j = 0 ∨ en n j = 0 ∨ xlow n < j ∧ j ≤ xlow n + xnum n)
    rw [← mul_assoc, sum_product, mul_sum, ev2, ← sum_window (N := NE) (a := xlow n + 1) (n := xnum n) _ (by omega)]
    --> ⊢ (∑ i ∈ range (xnum n), x * ∑ y_1 ∈ range NT, Ef v n (xlow n + (i, y_1).1 + 1) (i, y_1).2 * ((x, t, y).1 ^ (xlow n + (i, y_1).1) * (x, t, y).2.1 ^ lam (i, y_1).2)) * LP n (x, t, y).2.2 = (∑ j ∈ range (xnum n), ∑ m ∈ range (en n (xlow n + 1 + j)), Ef v n (xlow n + 1 + j) m * (x ^ (xlow n + 1 + j) * t ^ lam m)) * LP n y
    · congr 1; refine sum_congr rfl fun i hi => ?_
      --> i : ℕ;  hi : i ∈ range (xnum n)
      --> ⊢ … = ∑ m ∈ range (en n (xlow n + 1 + i)), Ef v n (xlow n + 1 + i) m * (x ^ (xlow n + 1 + i) * t ^ lam m)
      rw [mem_range] at hi
      --> hi : i < xnum n
      rw [add_right_comm, sum_cut (h2 (xlow n + i + 1) (by omega)).1 fun m hm => by rw [Ef, if_neg hm.not_gt, zero_mul], mul_sum]
      --> ⊢ ∑ i_1 ∈ range (en n (xlow n + i + 1)), x * (Ef v n (xlow n + (i, i_1).1 + 1) (i, i_1).2 * ((x, t, y).1 ^ (xlow n + (i, i_1).1) * (x, t, y).2.1 ^ lam (i, i_1).2)) = ∑ m ∈ range (en n (xlow n + i + 1)), Ef v n (xlow n + i + 1) m * (x ^ (xlow n + i + 1) * t ^ lam m)
      exact sum_congr rfl fun m _ => by ring
    --> ⊢ ∀ i < NE, i < xlow n + 1 ∨ xlow n + 1 + xnum n ≤ i → ∑ m ∈ range (en n i), Ef v n i m * (x ^ i * t ^ lam m) = 0
    · intro j hj h
      --> j : ℕ;  hj : j < NE;  h : j < xlow n + 1 ∨ xlow n + 1 + xnum n ≤ j
      --> ⊢ ∑ m ∈ range (en n j), Ef v n j m * (x ^ j * t ^ lam m) = 0
      rcases (h2 j hj).2 with rfl | k | k
      --> hj : 0 < NE;  h : 0 < xlow n + 1 ∨ xlow n + 1 + xnum n ≤ 0
      --> ⊢ ∑ m ∈ range (en n 0), Ef v n 0 m * (x ^ 0 * t ^ lam m) = 0
      · simp [Ef_zero F hv hn]
      --> k : en n j = 0
      · simp [k]
      --> k : xlow n < j ∧ j ≤ xlow n + xnum n
      · omega
  rw [this, sum_congr rfl fun n hn => by rw [stage_two F hv (mem_range.1 hn) x ht, stage_tail F, add_mul], sum_add_distrib]
  congr 1
  --> ⊢ ∑ x_1 ∈ range (NL + 3), (∑ l ∈ range NL, ev2 NI (cn l) (C l) fun i e => ∑ τ ∈ range 48, … * Ty τ x_1 l) * LP x_1 y = ∑ l ∈ range NL, ev2 NI (cn l) (C l) fun i e => ∑ τ ∈ range 48, x ^ i * t ^ e * (wg v τ * facT x t (tO τ) (e - ↑i) * facU (x * t) τ i) * (y ^ tA τ * yop (tB τ) l y)
  · simp only [sum_mul]
    --> ⊢ ∑ x_1 ∈ range (NL + 3), ∑ i ∈ range NL, (ev2 NI (cn i) (C i) fun i_1 e => ∑ τ ∈ range 48, x ^ i_1 * t ^ e * (wg v τ * facT x t (tO τ) (e - ↑i_1) * facU (x * t) τ i_1) * Ty τ x_1 i) * LP x_1 y = …
    rw [sum_comm]; refine sum_congr rfl fun l hl => ?_
    --> l : ℕ;  hl : l ∈ range NL
    --> ⊢ ∑ x_1 ∈ range (NL + 3), (ev2 NI (cn l) (C l) fun i e => ∑ τ ∈ range 48, … * Ty τ x_1 l) * LP x_1 y = ev2 NI (cn l) (C l) fun i e => ∑ τ ∈ range 48, x ^ i * t ^ e * (wg v τ * facT x t (tO τ) (e - ↑i) * facU (x * t) τ i) * (y ^ tA τ * yop (tB τ) l y)
    simp only [ev2, sum_mul, mul_sum]
    --> ⊢ ∑ x_1 ∈ range (NL + 3), ∑ x_2 ∈ range NI, ∑ x_3 ∈ range (cn l x_2), ∑ i ∈ range 48, C l x_2 x_3 * (x ^ x_2 * t ^ lam x_3 * (wg v i * facT x t (tO i) (lam x_3 - ↑x_2) * facU (x * t) i x_2) * Ty i x_1 l) * LP x_1 y = ∑ x_1 ∈ range NI, ∑ x_2 ∈ range (cn l x_1), ∑ i ∈ range 48, C l x_1 x_2 * (x ^ x_1 * t ^ lam x_2 * (wg v i * facT x t (tO i) (lam x_2 - ↑x_1) * facU (x * t) i x_1) * (y ^ tA i * yop (tB i) l y))
    rw [sum_comm]; refine sum_congr rfl fun i _ => ?_
    --> i : ℕ;  x✝ : i ∈ range NI
    --> ⊢ ∑ x_1 ∈ range (NL + 3), ∑ x_2 ∈ range (cn l i), ∑ i_1 ∈ range 48, C l i x_2 * (x ^ i * t ^ lam x_2 * (wg v i_1 * facT x t (tO i_1) (lam x_2 - ↑i) * facU (x * t) i_1 i) * Ty i_1 x_1 l) * LP x_1 y = ∑ x_1 ∈ range (cn l i), ∑ i_1 ∈ range 48, C l i x_1 * (x ^ i * t ^ lam x_1 * (wg v i_1 * facT x t (tO i_1) (lam x_1 - ↑i) * facU (x * t) i_1 i) * (y ^ tA i_1 * yop (tB i_1) l y))
    rw [sum_comm]; refine sum_congr rfl fun m _ => ?_
    --> m : ℕ;  x✝ : m ∈ range (cn l i)
    --> ⊢ ∑ x_1 ∈ range (NL + 3), ∑ i_1 ∈ range 48, C l i m * (x ^ i * t ^ lam m * (wg v i_1 * facT x t (tO i_1) (lam m - ↑i) * facU (x * t) i_1 i) * Ty i_1 x_1 l) * LP x_1 y = ∑ i_1 ∈ range 48, C l i m * (x ^ i * t ^ lam m * (wg v i_1 * facT x t (tO i_1) (lam m - ↑i) * facU (x * t) i_1 i) * (y ^ tA i_1 * yop (tB i_1) l y))
    rw [sum_comm]; refine sum_congr rfl fun τ hτ => ?_
    --> τ : ℕ;  hτ : τ ∈ range 48
    --> ⊢ ∑ x_1 ∈ range (NL + 3), C l i m * (x ^ i * t ^ lam m * (wg v τ * facT x t (tO τ) (lam m - ↑i) * facU (x * t) τ i) * Ty τ x_1 l) * LP x_1 y = C l i m * (x ^ i * t ^ lam m * (wg v τ * facT x t (tO τ) (lam m - ↑i) * facU (x * t) τ i) * (y ^ tA τ * yop (tB τ) l y))
    rw [← Ty_sum (mem_range.1 hτ) (mem_range.1 hl)]; /-> ⊢ … = C l i m * (… * ∑ n ∈ range (NL + 3), Ty τ n l * LP n y) -/ simp only [mul_sum, mul_assoc]
  --> ⊢ ∑ x_1 ∈ range (NL + 3), (∑ b ∈ range 5, ∑ c ∈ range 7, ∑ a ∈ range 4, x * Fsum (x * t) * (ta v a b c * (x ^ b * t ^ c)) * ypow a x_1) * LP x_1 y = x * Fsum (x * t) * Af v (x, t, y)
  · simp only [Af, sum_mul, mul_sum]
    --> ⊢ ∑ x_1 ∈ range (NL + 3), ∑ x_2 ∈ range 5, ∑ x_3 ∈ range 7, ∑ i ∈ range 4, x * Fsum (x * t) * (ta v i x_2 x_3 * (x ^ x_2 * t ^ x_3)) * ypow i x_1 * LP x_1 y = ∑ x_1 ∈ range 5, ∑ x_2 ∈ range 7, ∑ i ∈ range 4, x * Fsum (x * t) * (ta v i x_1 x_2 * (x ^ x_1 * t ^ x_2 * y ^ i))
    rw [sum_comm]; refine sum_congr rfl fun b _ => ?_
    --> b : ℕ;  x✝ : b ∈ range 5
    --> ⊢ ∑ x_1 ∈ range (NL + 3), ∑ x_2 ∈ range 7, ∑ i ∈ range 4, x * Fsum (x * t) * (ta v i b x_2 * (x ^ b * t ^ x_2)) * ypow i x_1 * LP x_1 y = ∑ x_1 ∈ range 7, ∑ i ∈ range 4, x * Fsum (x * t) * (ta v i b x_1 * (x ^ b * t ^ x_1 * y ^ i))
    rw [sum_comm]; refine sum_congr rfl fun c _ => ?_
    --> c : ℕ;  x✝ : c ∈ range 7
    --> ⊢ ∑ x_1 ∈ range (NL + 3), ∑ i ∈ range 4, x * Fsum (x * t) * (ta v i b c * (x ^ b * t ^ c)) * ypow i x_1 * LP x_1 y = ∑ i ∈ range 4, x * Fsum (x * t) * (ta v i b c * (x ^ b * t ^ c * y ^ i))
    rw [sum_comm]; refine sum_congr rfl fun a ha => ?_
    --> a : ℕ;  ha : a ∈ range 4
    --> ⊢ ∑ x_1 ∈ range (NL + 3), x * Fsum (x * t) * (ta v a b c * (x ^ b * t ^ c)) * ypow a x_1 * LP x_1 y = x * Fsum (x * t) * (ta v a b c * (x ^ b * t ^ c * y ^ a))
    rw [mem_range] at ha
    --> ha : a < 4
    have : y ^ a = ∑ n ∈ range (NL + 3), ypow a n * LP n y := by
      rw [sum_cut (n := 4) (by linarith [F.const.2.2.2.2.1]) fun n hn => by rw [ypow, if_neg (by omega), if_neg (by omega), zero_mul]]
      --> ⊢ y ^ a = ∑ i ∈ range 4, ypow a i * LP i y
      interval_cases a <;> simp [sum_range_succ, ypow, LP_succ, LD_succ, LP_zero, LD_zero] <;> ring
    rw [this]; /-> ⊢ … = x * Fsum (x * t) * (ta v a b c * (x ^ b * t ^ c * ∑ n ∈ range (NL + 3), ypow a n * LP n y)) -/ simp only [mul_sum, mul_assoc]

lemma HI.box {f : ℝ × ℝ → ℝ} {g : ℝ → ℝ} {I J : ℝ} (hf : HI ((volume.restrict (Set.Ioo 0 1)).prod (volume.restrict (Set.Ioo 0 1))) f I)
    (hg : HI (volume.restrict (Set.Ioo (-1) 1)) g J) : HI (volume.restrict Box) (fun z => f (z.1, z.2.1) * g z.2.2) (I * J) := by
  have h := hf.prod hg
  --> h : HI (((volume.restrict (Set.Ioo 0 1)).prod (volume.restrict (Set.Ioo 0 1))).prod (volume.restrict (Set.Ioo (-1) 1))) (fun z => f z.1 * g z.2) (I * J)
  have m := measurePreserving_prodAssoc (volume.restrict (Set.Ioo (0 : ℝ) 1)) (volume.restrict (Set.Ioo (0 : ℝ) 1)) (volume.restrict (Set.Ioo (-1 : ℝ) 1))
  --> m : MeasurePreserving (⇑MeasurableEquiv.prodAssoc) (((volume.restrict (Set.Ioo 0 1)).prod (volume.restrict (Set.Ioo 0 1))).prod (volume.restrict (Set.Ioo (-1) 1))) ((volume.restrict (Set.Ioo 0 1)).prod ((volume.restrict (Set.Ioo 0 1)).prod (volume.restrict (Set.Ioo (-1) 1))))
  rw [Box, Measure.volume_eq_prod, Measure.volume_eq_prod, ← Measure.prod_restrict, ← Measure.prod_restrict]
  --> ⊢ HI ((volume.restrict (Set.Ioo 0 1)).prod ((volume.restrict (Set.Ioo 0 1)).prod (volume.restrict (Set.Ioo (-1) 1)))) (fun z => f (z.1, z.2.1) * g z.2.2) (I * J)
  exact ⟨(m.integrable_comp_emb (MeasurableEquiv.measurableEmbedding _)).1 h.1, (m.integral_comp' _).symm.trans h.2⟩

lemma Gf_inner (F : FineFacts) (v w : ℕ) :
    HI (volume.restrict Box) (fun z => Gf v z * Gf w z * z.2.1 ^ 3) (∑ n ∈ range (NL + 3), inn n v w) := by
  have ft := muntz_frame (N := NT) (c := ct) (w := fun t => t ^ 3) (f := fun m t => t ^ lam m) (fun m hm => by unfold ct; /-> m : ℕ;  hm : m < NT  ⊢ 0 < lam m + 2 -/ linarith [(F.expo m hm).1])
    fun a b x hx => by rw [← Real.rpow_add hx, ← Real.rpow_add_natCast hx.ne', ct, ct]; congr 1; push_cast; /-> a b : ℕ;  x : ℝ;  hx : x > 0  ⊢ lam a + lam b + 3 = lam a + 2 + (lam b + 2) - 1 -/ ring
  --> ft : Frame (volume.restrict (Set.Ioo 0 1)) (fun t => t ^ 3) (fun m t => t ^ lam m) (range NT) (fun k => 2 * ct k) (cauchy ct)
  have fx (n) := muntz_frame (N := xnum n) (c := fun a => cx (xlow n + a)) (w := fun _ => 1) (f := fun i x => x ^ (xlow n + i))
    (fun m _ => by unfold cx; positivity) fun a b x hx => by rw [mul_one, ← pow_add, ← Real.rpow_natCast, cx, cx]; congr 1; push_cast; /-> n a b : ℕ;  x : ℝ;  hx : x > 0  ⊢ ↑(xlow n) + ↑a + (↑(xlow n) + ↑b) = ↑(xlow n) + ↑a + 1 / 2 + (↑(xlow n) + ↑b + 1 / 2) - 1 -/ ring
  --> fx : ∀ (n : ℕ), Frame (volume.restrict (Set.Ioo 0 1)) (fun x => 1) (fun i x => x ^ (xlow n + i)) (range (xnum n)) (fun k => 2 * cx (xlow n + k)) (cauchy fun a => cx (xlow n + a))
  let g (v n) (z : ℝ × ℝ) := ∑ a ∈ range (xnum n) ×ˢ range NT, Ef v n (xlow n + a.1 + 1) a.2 * (z.1 ^ (xlow n + a.1) * z.2 ^ lam a.2)
  have cg (v n) : Continuous (g v n) := continuous_finsetSum _ fun a ha => by
    --> n : ℕ;  a : ℕ × ℕ;  ha : a ∈ range (xnum n) ×ˢ range NT
    --> ⊢ Continuous fun z => Ef v n (xlow n + a.1 + 1) a.2 * (z.1 ^ (xlow n + a.1) * z.2 ^ lam a.2)
    have := Real.continuous_rpow_const (F.expo a.2 (mem_range.1 (mem_product.1 ha).2)).1
    --> this : Continuous fun x => x ^ lam a.2
    exact continuous_const.mul ((continuous_fst.pow _).mul (this.comp continuous_snd))
  have Y (v n) (hn : n < NL + 3) (m i) : ∑ a ∈ range (xnum n) ×ˢ range NT, cauchy (fun a => cx (xlow n + a)) i a.1 * cauchy ct m a.2 * Ef v n (xlow n + a.1 + 1) a.2 = Yf v n m i := by
    rw [Yf, sum_product, ← sum_window (a := i) (n := xnum n - i) _ (by omega) fun a _ _ => by simp [cauchy_zero (show a < i by omega)]]
    refine sum_congr rfl fun j hj => ?_
    --> j : ℕ;  hj : j ∈ range (xnum n - i)
    --> ⊢ ∑ y ∈ range NT, cauchy (fun a => cx (xlow n + a)) i (i + j, y).1 * cauchy ct m (i + j, y).2 * Ef v n (xlow n + (i + j, y).1 + 1) (i + j, y).2 = (if i + j < i then 0 else cauchy (fun a => cx (xlow n + a)) i (i + j)) * (∑ k ∈ range (en n (xlow n + (i + j) + 1) - m), (if m + k < m then 0 else cauchy ct m (m + k)) * Ef v n (xlow n + (i + j) + 1) (m + k) + huge v - huge v)
    rw [mem_range] at hj
    --> hj : j < xnum n - i
    obtain ⟨h1, h2⟩ := F.three n hn
    --> h1 : xlow n + xnum n < NE
    --> h2 : ∀ j < NE, en n j ≤ NT ∧ (j = 0 ∨ en n j = 0 ∨ xlow n < j ∧ j ≤ xlow n + xnum n)
    have := (h2 (xlow n + (i + j) + 1) (by omega)).1
    --> this : en n (xlow n + (i + j) + 1) ≤ NT
    rw [add_sub_cancel_right, mul_sum, ← sum_window (a := m) (n := en n (xlow n + (i + j) + 1) - m) _ (by omega)]
    --> ⊢ ∑ j_1 ∈ …, cauchy (fun a => cx (xlow n + a)) i (i + j, m + j_1).1 * cauchy ct m (i + j, m + j_1).2 * Ef v n (xlow n + (i + j, m + j_1).1 + 1) (i + j, m + j_1).2 = ∑ i_1 ∈ range (en n (xlow n + (i + j) + 1) - m), (if i + j < i then 0 else cauchy (fun a => cx (xlow n + a)) i (i + j)) * ((if m + i_1 < m then 0 else cauchy ct m (m + i_1)) * Ef v n (xlow n + (i + j) + 1) (m + i_1))
    · exact sum_congr rfl fun k _ => by rw [if_neg (by omega), if_neg (by omega), mul_assoc]
    --> ⊢ ∀ i_1 < NT, i_1 < m ∨ m + (en n (xlow n + (i + j) + 1) - m) ≤ i_1 → cauchy (fun a => cx (xlow n + a)) i (i + j, i_1).1 * cauchy ct m (i + j, i_1).2 * Ef v n (xlow n + (i + j, i_1).1 + 1) (i + j, i_1).2 = 0
    · intro a _ h
      --> a : ℕ;  a✝ : a < NT;  h : a < m ∨ m + (en n (xlow n + (i + j) + 1) - m) ≤ a
      --> ⊢ cauchy (fun a => cx (xlow n + a)) i (i + j, a).1 * cauchy ct m (i + j, a).2 * Ef v n (xlow n + (i + j, a).1 + 1) (i + j, a).2 = 0
      by_cases k : a < m
      --> k : a < m
      · simp [cauchy_zero k]
      --> k : ¬a < m
      · dsimp only; /-> ⊢ cauchy (fun a => cx (xlow n + a)) i (i + j) * cauchy ct m a * Ef v n (xlow n + (i + j) + 1) a = 0 -/ rw [Ef, if_neg (by omega), mul_zero]
  have each (n) (hn : n ∈ range (NL + 3)) (k) (_ : k ∈ range (NL + 3)) : HI (volume.restrict Box)
      (fun z => g v n (z.1, z.2.1) * g w k (z.1, z.2.1) * (1 * z.2.1 ^ 3) * (LP n z.2.2 * LP k z.2.2)) (if n = k then inn n v w else 0) := by
    split_ifs with h
    --> h : n = k  ⊢ HI (volume.restrict Box) … (inn n v w)
    · subst h
      --> ⊢ HI (volume.restrict Box) (fun z => g v n (z.1, z.2.1) * g w n (z.1, z.2.1) * (1 * z.2.1 ^ 3) * (LP n z.2.2 * LP n z.2.2)) (inn n v w)
      refine ((((fx n).prod ft).parseval (fun a => Ef v n (xlow n + a.1 + 1) a.2) fun a => Ef w n (xlow n + a.1 + 1) a.2).box (leg_orth n n)).congr .rfl ?_
      --> ⊢ ((∑ k ∈ range (xnum n) ×ˢ range NT, 2 * cx (xlow n + k.1) * (2 * ct k.2) * ((∑ a ∈ range (xnum n) ×ˢ range NT, cauchy (fun a => cx (xlow n + a)) k.1 a.1 * cauchy ct k.2 a.2 * Ef v n (xlow n + a.1 + 1) a.2) * ∑ a ∈ range (xnum n) ×ˢ range NT, cauchy (fun a => cx (xlow n + a)) k.1 a.1 * cauchy ct k.2 a.2 * Ef w n (xlow n + a.1 + 1) a.2)) * if n = n then 2 / (2 * ↑n + 1) else 0) = inn n v w
      simp only [Y _ n (mem_range.1 hn)]
      --> ⊢ ((∑ x ∈ range (xnum n) ×ˢ range NT, 2 * cx (xlow n + x.1) * (2 * ct x.2) * (Yf v n x.2 x.1 * Yf w n x.2 x.1)) * if True then 2 / (2 * ↑n + 1) else 0) = inn n v w
      obtain ⟨w1, w2⟩ := F.width n (mem_range.1 hn)
      --> w1 : tnum n ≤ NT;  w2 : ∀ j < NE, en n j ≤ tnum n
      have w3 := (F.three n (mem_range.1 hn)).1
      --> w3 : xlow n + xnum n < NE
      have Y0 (m) (hm : tnum n ≤ m) (i) : Yf v n m i = 0 := sum_eq_zero fun j hj => by
        --> m : ℕ;  hm : tnum n ≤ m;  i j : ℕ;  hj : j ∈ range (xnum n - i)
        --> ⊢ (if i + j < i then 0 else cauchy (fun a => cx (xlow n + a)) i (i + j)) * (∑ k ∈ range (en n (xlow n + (i + j) + 1) - m), (if m + k < m then 0 else cauchy ct m (m + k)) * Ef v n (xlow n + (i + j) + 1) (m + k) + huge v - huge v) = 0
        rw [mem_range] at hj
        --> hj : j < xnum n - i
        simp [Nat.sub_eq_zero_of_le ((w2 (xlow n + (i + j) + 1) (by omega)).trans hm)]
      rw [sum_product_right, sum_cut w1 fun m hm => by simp [Y0 m hm], inn]; simp only [sum_mul, mul_sum, if_true]
      --> ⊢ ∑ x ∈ range (tnum n), ∑ i ∈ range (xnum n), 2 * cx (xlow n + i) * (2 * ct x) * (Yf v n x i * Yf w n x i) * (2 / (2 * ↑n + 1)) = ∑ x ∈ range (tnum n), ∑ i ∈ range (xnum n), 8 / (2 * ↑n + 1) * (ct x * cx (xlow n + i) * (Yf v n x i * Yf w n x i))
      exact sum_congr rfl fun _ _ => sum_congr rfl fun _ _ => by ring
    --> h : ¬n = k  ⊢ HI (volume.restrict Box) … 0
    · have c : Continuous fun z => g v n z * g w k z * (1 * z.2 ^ 3) := ((cg _ _).mul (cg _ _)).mul (by fun_prop)
      have i := (c.continuousOn.integrableOn_compact (μ := volume.prod volume) ((isCompact_Icc (a := 0) (b := 1)).prod (isCompact_Icc (a := 0) (b := 1)))).mono_set
        (Set.prod_mono Set.Ioo_subset_Icc_self Set.Ioo_subset_Icc_self)
      --> i : IntegrableOn (fun z => g v n z * g w k z * (1 * z.2 ^ 3)) (Set.Ioo 0 1 ×ˢ Set.Ioo 0 1) (volume.prod volume)
      rw [IntegrableOn, ← Measure.prod_restrict] at i
      --> i : Integrable … ((volume.restrict (Set.Ioo 0 1)).prod (volume.restrict (Set.Ioo 0 1)))
      exact (HI.box ⟨i, rfl⟩ (leg_orth n k)).congr .rfl (by rw [if_neg h, mul_zero])
  refine (HI.sum fun n hn => HI.sum (each n hn)).congr (.of_forall fun z => ?_) (sum_congr rfl fun n hn => by rw [sum_ite_eq, if_pos hn])
  --> z : R3
  --> ⊢ (fun x => ∑ i ∈ range (NL + 3), ∑ i_1 ∈ range (NL + 3), g v i (x.1, x.2.1) * g w i_1 (x.1, x.2.1) * (1 * x.2.1 ^ 3) * (LP i x.2.2 * LP i_1 x.2.2)) z = … z
  dsimp only
  --> ⊢ ∑ i ∈ range (NL + 3), ∑ i_1 ∈ range (NL + 3), g v i (z.1, z.2.1) * g w i_1 (z.1, z.2.1) * (1 * z.2.1 ^ 3) * (LP i z.2.2 * LP i_1 z.2.2) = Gf v z * Gf w z * z.2.1 ^ 3
  rw [Gf, Gf, sum_mul_sum, sum_mul]; refine sum_congr rfl fun n _ => ?_
  --> n : ℕ;  x✝ : n ∈ range (NL + 3)
  --> ⊢ ∑ i ∈ range (NL + 3), g v n (z.1, z.2.1) * g w i (z.1, z.2.1) * (1 * z.2.1 ^ 3) * (LP n z.2.2 * LP i z.2.2) = (∑ j ∈ range (NL + 3), (∑ a ∈ range (xnum n) ×ˢ range NT, Ef v n (xlow n + a.1 + 1) a.2 * (z.1 ^ (xlow n + a.1) * z.2.1 ^ lam a.2)) * LP n z.2.2 * ((∑ a ∈ range (xnum j) ×ˢ range NT, Ef w j (xlow j + a.1 + 1) a.2 * (z.1 ^ (xlow j + a.1) * z.2.1 ^ lam a.2)) * LP j z.2.2)) * z.2.1 ^ 3
  rw [sum_mul]; /-> ⊢ … = ∑ i ∈ range (NL + 3), … * ((∑ a ∈ range (xnum i) ×ˢ range NT, Ef w i (xlow i + a.1 + 1) a.2 * (z.1 ^ (xlow i + a.1) * z.2.1 ^ lam a.2)) * LP i z.2.2) * z.2.1 ^ 3 -/ exact sum_congr rfl fun k _ => by simp only [g]; /-> k : ℕ;  x✝ : k ∈ range (NL + 3)  ⊢ (long) -/ ring

end TB
end

/-! ## The trial function, and the two bounds -/
noncomputable section
namespace TB
open Finset Numerics

def xx (p : X) : ℝ := r12 p * (LL + ss p) / (ss p * (LL + r12 p))
def tt (p : X) : ℝ := ss p / (LL + ss p)
lemma co_eq (p : X) : co LL p = (xx p, tt p, yy p) := rfl
variable {p : X}

lemma coords (hL : 0 < LL) (hp : p ∈ Om) : 0 < xx p ∧ 0 < tt p ∧ 0 < 1 - tt p ∧ 0 < 1 - xx p * tt p ∧
    r12 p / (LL + r12 p) = xx p * tt p ∧ r12 p = LL * (xx p * tt p) / (1 - xx p * tt p) ∧ ss p = LL * tt p / (1 - tt p) := by
  have r := hp.1
  --> r : 0 < r12 p
  have s := ss_pos hp
  --> s : 0 < ss p
  have u : r12 p / (LL + r12 p) = xx p * tt p := by unfold xx tt; /-> ⊢ r12 p / (LL + r12 p) = r12 p * (LL + ss p) / (ss p * (LL + r12 p)) * (ss p / (LL + ss p)) -/ field_simp
  have a : 1 - tt p = LL / (LL + ss p) := by unfold tt; field_simp; /-> ⊢ LL + ss p - ss p = LL -/ ring
  have b : 1 - xx p * tt p = LL / (LL + r12 p) := by rw [← u]; field_simp; /-> ⊢ LL + r12 p - r12 p = LL -/ ring
  rw [a, b, ← u, xx, tt]
  --> ⊢ 0 < r12 p * (LL + ss p) / (ss p * (LL + r12 p)) ∧ 0 < ss p / (LL + ss p) ∧ 0 < LL / (LL + ss p) ∧ 0 < LL / (LL + r12 p) ∧ r12 p / (LL + r12 p) = r12 p / (LL + r12 p) ∧ r12 p = LL * (r12 p / (LL + r12 p)) / (LL / (LL + r12 p)) ∧ ss p = LL * (ss p / (LL + ss p)) / (LL / (LL + ss p))
  exact ⟨by positivity, by positivity, by positivity, by positivity, rfl, by field_simp, by field_simp⟩

lemma co_le (hL : 0 < LL) (hp : p ∈ Om) : |xx p| ≤ 1 ∧ |tt p| ≤ 1 ∧ |yy p| ≤ 1 := by
  obtain ⟨x0, t0, t1, -⟩ := coords hL hp
  --> x0 : 0 < xx p;  t0 : 0 < tt p;  t1 : 0 < 1 - tt p
  obtain ⟨a, b, c⟩ := tri p
  --> a : r23 p ≤ r12 p + r13 p;  b : r13 p ≤ r12 p + r23 p;  c : r12 p ≤ r13 p + r23 p
  have r := hp.1
  --> r : 0 < r12 p
  have s := ss_pos hp
  --> s : 0 < ss p
  have : r12 p ≤ ss p := by unfold ss; /-> ⊢ r12 p ≤ (r12 p + r13 p + r23 p) / 2 -/ linarith
  rw [abs_of_pos x0, abs_of_pos t0, yy, abs_div, abs_of_pos r, div_le_one r, xx, div_le_one (by positivity), abs_le]
  --> ⊢ r12 p * (LL + ss p) ≤ ss p * (LL + r12 p) ∧ tt p ≤ 1 ∧ -r12 p ≤ r13 p - r23 p ∧ r13 p - r23 p ≤ r12 p
  exact ⟨by nlinarith, by linarith, by linarith, by linarith⟩

def Comb (v : ℕ) (f : X → ℝ) (p : X) : ℝ :=
  va v * (r12 p ^ 2 * (r13 p * r23 p) * Op ⟨kone, klo, charge⟩ f p) + vp v * (r12 p ^ 2 * f p)
lemma Comb_add {v f g} (hf : Sm f) (hg : Sm g) (hp : p ∈ Om) : Comb v (fun p => f p + g p) p = Comb v f p + Comb v g p := by
  simp only [Comb, Op_add hf hg hp]; /-> ⊢ va v * (r12 p ^ 2 * (r13 p * r23 p) * (Op { k1 := kone, k3 := klo, Z := charge } f p + Op { k1 := kone, k3 := klo, Z := charge } g p)) + vp v * (r12 p ^ 2 * (f p + g p)) = va v * (r12 p ^ 2 * (r13 p * r23 p) * Op { k1 := kone, k3 := klo, Z := charge } f p) + vp v * (r12 p ^ 2 * f p) + (va v * (r12 p ^ 2 * (r13 p * r23 p) * Op { k1 := kone, k3 := klo, Z := charge } g p) + vp v * (r12 p ^ 2 * g p)) -/ ring
lemma Comb_smul {v f} (c : ℝ) (hf : Sm f) (hp : p ∈ Om) : Comb v (fun p => c * f p) p = c * Comb v f p := by
  simp only [Comb, Op_smul c hf hp]; /-> ⊢ va v * (r12 p ^ 2 * (r13 p * r23 p) * (c * Op { k1 := kone, k3 := klo, Z := charge } f p)) + vp v * (r12 p ^ 2 * (c * f p)) = c * (va v * (r12 p ^ 2 * (r13 p * r23 p) * Op { k1 := kone, k3 := klo, Z := charge } f p) + vp v * (r12 p ^ 2 * f p)) -/ ring
lemma Comb_sum {v} (s : Finset ℕ) {f : ℕ → X → ℝ} (hf : ∀ i, Sm (f i)) (hp : p ∈ Om) :
    Comb v (fun p => ∑ i ∈ s, f i p) p = ∑ i ∈ s, Comb v (f i) p := by
  simp only [Comb, Op_sum s hf hp, mul_sum, sum_add_distrib]

def bas (l i : ℕ) (e : ℝ) (p : X) : ℝ := rad LL 4 i (r12 p) * LP l (yy p) * rad LL 3 (e - i) (ss p)

lemma e0 : eighths 5000 = 0 := by norm_num [eighths]
lemma sum_codes (f : ℕ → ℕ → ℕ → ℕ → ℕ → ℕ → ℝ) : ∑ τ ∈ range 48, f τ (tO τ) (tH τ) (tM τ) (tA τ) (tB τ) =
    f 0 0 0 0 0 1 + f 1 0 0 0 0 2 + f 2 0 0 0 1 1 + f 3 0 0 0 1 2 + f 4 0 0 0 2 2 + f 5 0 0 1 0 0 +
    f 6 0 0 1 0 1 + f 7 0 0 1 1 1 + f 8 0 0 1 2 0 + f 9 0 0 2 0 0 + f 10 0 0 2 2 0 + f 11 0 1 0 0 0 +
    f 12 0 1 0 1 0 + f 13 0 1 0 2 0 + f 14 0 2 0 0 0 + f 15 0 2 0 2 0 + f 16 1 0 0 0 1 + f 17 1 0 0 0 2 +
    f 18 1 0 0 1 2 + f 19 1 0 1 0 0 + f 20 1 0 1 0 1 + f 21 1 0 2 0 0 + f 22 1 1 0 0 0 + f 23 1 2 0 0 0 +
    f 24 2 0 0 0 2 + f 25 2 0 1 0 0 + f 26 2 0 2 0 0 + f 27 2 1 0 0 0 + f 28 2 2 0 0 0 + f 29 3 0 0 0 0 +
    f 30 3 0 0 1 0 + f 31 3 0 0 2 0 + f 32 4 0 0 0 0 + f 33 4 0 0 0 1 + f 34 4 0 0 1 1 + f 35 4 0 1 0 0 +
    f 36 4 0 1 1 0 + f 37 4 0 1 2 0 + f 38 5 0 0 0 0 + f 39 5 0 0 0 1 + f 40 5 0 1 0 0 + f 41 5 0 1 1 0 +
    f 42 7 0 0 0 0 + f 43 7 0 0 1 0 + f 44 7 0 0 2 0 + f 45 8 0 0 0 0 + f 46 8 0 0 1 0 + f 47 0 0 0 0 0 := by
  simp only [sum_range_succ, sum_range_zero, zero_add]; rfl

set_option maxHeartbeats 2000000 in
lemma comb_bas (hL : 0 < LL) (v l i : ℕ) (e : ℝ) : Sm (bas l i e) ∧ ∀ p ∈ Om, Comb v (bas l i e) p = LL ^ 2 * tt p ^ 2 * (1 - tt p) *
    ∑ τ ∈ range 48, xx p ^ i * tt p ^ e * (wg v τ * facT (xx p) (tt p) (tO τ) (e - i) * facU (xx p * tt p) τ i) * (yy p ^ tA τ * yop (tB τ) l (yy p)) := by
  obtain ⟨sm, h⟩ := op_product ⟨kone, klo, charge⟩ (rad_D2 hL 3 i) (leg_D2 l) (rad_D2 hL 2 (e - i))
  --> sm : Sm fun p => rad LL (3 + 1) (↑i) (r12 p) * LP l (yy p) * rad LL (2 + 1) (e - ↑i) (ss p)
  refine ⟨sm, fun p hp => ?_⟩
  --> p : X;  hp : p ∈ Om
  obtain ⟨x0, t0, t1, u1, hu, hr, hs⟩ := coords hL hp
  --> x0 : 0 < xx p;  t0 : 0 < tt p;  t1 : 0 < 1 - tt p;  u1 : 0 < 1 - xx p * tt p
  --> hu : r12 p / (LL + r12 p) = xx p * tt p;  hr : r12 p = LL * (xx p * tt p) / (1 - xx p * tt p)
  --> hs : ss p = LL * tt p / (1 - tt p)
  have ht : ss p / (LL + ss p) = tt p := rfl
  have r0 := hp.1
  --> r0 : 0 < r12 p
  have s0 := ss_pos hp
  --> s0 : 0 < ss p
  have k := sum_codes fun τ o h m a b => (if τ = 47 then vp v else va v * weight τ klo) * (ss p ^ 2 * (r12 p / ss p) ^ base o * r12 p ^ h) *
    (fall (o / 3) 3 (e - i) (tt p) * fall m 4 i (xx p * tt p) * (yy p ^ a * yop b l (yy p)))
  refine Eq.trans (Eq.trans ?_ (congrArg (rad LL 4 i (r12 p) * rad LL 3 (e - i) (ss p) * ·) k.symm)) ?_ <;> clear k
  · unfold Comb bas
    rw [h p hp _ _ _ rfl rfl rfl, hu, ht, show ((3 : ℕ) : ℝ) + 1 = 4 by norm_num, show ((2 : ℕ) : ℝ) + 1 = 3 by norm_num]
    clear h hr hs
    have f0 (k μ v) : fall 0 k μ v = 1 := rfl
    generalize xx p * tt p = u
    --> u : ℝ  ⊢ (long)
    simp only [weight, base, yop, f0, Nat.reduceAdd, Nat.reduceDiv, Nat.reduceMod, Nat.reduceSub, Nat.reduceEqDiff, Nat.reduceLT, ↓reduceIte]
    simp only [form, e0, mul_zero, add_zero, zero_add]; norm_num only [eighths]
    generalize rad LL 4 i (r12 p) = A, rad LL 3 (e - i) (ss p) = B
    --> A B : ℝ  ⊢ (long)
    field_simp; ring
  --> ⊢ rad LL 4 (↑i) (r12 p) * rad LL 3 (e - ↑i) (ss p) * ∑ τ ∈ range 48, (if τ = 47 then vp v else va v * weight τ klo) * (ss p ^ 2 * (r12 p / ss p) ^ base (tO τ) * r12 p ^ tH τ) * (fall (tO τ / 3) 3 (e - ↑i) (tt p) * fall (tM τ) 4 (↑i) (xx p * tt p) * (yy p ^ tA τ * yop (tB τ) l (yy p))) = …
  · simp only [mul_sum]
    refine sum_congr rfl fun τ hτ => ?_
    --> τ : ℕ;  hτ : τ ∈ range 48
    --> ⊢ … * (… * …) = LL ^ 2 * tt p ^ 2 * (1 - tt p) * (… * (yy p ^ tA τ * yop (tB τ) l (yy p)))
    have c := (code_ok τ (mem_range.1 hτ)).2.1
    --> c : base (tO τ) + tH τ ≤ 4
    have e1 : rad LL 4 i (r12 p) * rad LL 3 (e - i) (ss p) = (1 - xx p * tt p) ^ (base (tO τ) + tH τ + (4 - base (tO τ) - tH τ)) * (1 - tt p) ^ 3 * (xx p ^ i * tt p ^ e) := by
      rw [show base (tO τ) + tH τ + (4 - base (tO τ) - tH τ) = 4 by omega, rad, rad, hu, ht, Real.rpow_sub_natCast t0.ne', Real.rpow_natCast, mul_pow]; /-> ⊢ (1 - xx p * tt p) ^ 4 * (xx p ^ i * tt p ^ i) * ((1 - tt p) ^ 3 * (tt p ^ e / tt p ^ i)) = (1 - xx p * tt p) ^ 4 * (1 - tt p) ^ 3 * (xx p ^ i * tt p ^ e) -/ field_simp
    have e2 : r12 p / ss p = xx p * (1 - tt p) / (1 - xx p * tt p) := by rw [hr, hs]; /-> ⊢ LL * (xx p * tt p) / (1 - xx p * tt p) / (LL * tt p / (1 - tt p)) = xx p * (1 - tt p) / (1 - xx p * tt p) -/ field_simp
    rw [e1, e2, hr, hs, wg, facT, facU]
    generalize 1 - xx p * tt p = U, 1 - tt p = T at t1 u1 ⊢
    --> U T : ℝ;  t1 : 0 < T;  u1 : 0 < U  ⊢ (long)
    generalize (if τ = 47 then vp v else va v * weight τ klo) = w
    --> w : ℝ  ⊢ (long)
    simp only [div_pow, mul_pow, pow_add]; field_simp

def tailf (p : X) : ℝ := (1 + 0 * r12 p) * Real.exp (-r12 p) * (1 + 0 * yy p) * rad LL 1 0 (ss p) +
  (1 + 0 * r12 p) * Real.exp (-r12 p) * (1 + 0 * yy p) * rad LL 2 0 (ss p) +
  (0 + 1 / (2 * LL) * r12 p) * Real.exp (-r12 p) * (1 + (2 * kone - 1) * yy p) * rad LL 2 0 (ss p)

lemma gexp_eq (hL : 0 < LL) (hp : p ∈ Om) : gexp LL (xx p * tt p) = Real.exp (-r12 p) / (1 - xx p * tt p) ^ 5 := by
  obtain ⟨-, -, -, u1, -, hr, -⟩ := coords hL hp
  --> u1 : 0 < 1 - xx p * tt p;  hr : r12 p = LL * (xx p * tt p) / (1 - xx p * tt p)
  rw [gexp, hr]; congr 2; field_simp; /-> ⊢ 1 - xx p * tt p - 1 = -(xx p * tt p) -/ ring

set_option maxHeartbeats 4000000 in
lemma comb_tail (hL : 0 < LL) (v : ℕ) : Sm tailf ∧ ∀ p ∈ Om,
    Comb v tailf p = LL ^ 2 * tt p ^ 2 * (1 - tt p) * (xx p * gexp LL (xx p * tt p) * Af v (xx p, tt p, yy p)) := by
  have lin (a b x : ℝ) : HasDerivAt (fun x => a + b * x) b x := (((hasDerivAt_id' x).const_mul b).const_add a).congr_deriv (mul_one b)
  have d (a b x : ℝ) : HasDerivAt (fun r => (a + b * r) * Real.exp (-r)) ((b - a + -b * x) * Real.exp (-x)) x :=
    ((lin a b x).fun_mul (hasDerivAt_neg' x).exp).congr_deriv (by ring)
  have A (a b : ℝ) : D2 (Set.Ioi 0) (fun r => (a + b * r) * Real.exp (-r)) (fun r => (b - a + -b * r) * Real.exp (-r))
      fun r => (-b - (b - a) + - -b * r) * Real.exp (-r) := fun x _ => ⟨by fun_prop, d _ _ x, d _ _ x⟩
  have B (b : ℝ) : D2 Set.univ (fun y => 1 + b * y) (fun _ => b) fun _ => 0 := fun x _ => ⟨by fun_prop, lin _ _ x, hasDerivAt_const _ _⟩
  --> B : ∀ (b : ℝ), D2 Set.univ (fun y => 1 + b * y) (fun x => b) fun x => 0
  obtain ⟨s1, h1⟩ := op_product ⟨kone, klo, charge⟩ (A 1 0) (B 0) (rad_D2 hL 0 0)
  --> s1 : Sm fun p => (1 + 0 * r12 p) * Real.exp (-r12 p) * (1 + 0 * yy p) * rad LL (0 + 1) 0 (ss p)
  obtain ⟨s2, h2⟩ := op_product ⟨kone, klo, charge⟩ (A 1 0) (B 0) (rad_D2 hL 1 0)
  --> s2 : Sm fun p => (1 + 0 * r12 p) * Real.exp (-r12 p) * (1 + 0 * yy p) * rad LL (1 + 1) 0 (ss p)
  obtain ⟨s3, h3⟩ := op_product ⟨kone, klo, charge⟩ (A 0 (1 / (2 * LL))) (B (2 * kone - 1)) (rad_D2 hL 1 0)
  --> s3 : Sm fun p => (0 + 1 / (2 * LL) * r12 p) * Real.exp (-r12 p) * (1 + (2 * kone - 1) * yy p) * rad LL (1 + 1) 0 (ss p)
  refine ⟨(s1.add s2).add s3, fun p hp => ?_⟩
  --> p : X;  hp : p ∈ Om
  obtain ⟨x0, t0, t1, u1, hu, hr, hs⟩ := coords hL hp
  --> x0 : 0 < xx p;  t0 : 0 < tt p;  t1 : 0 < 1 - tt p;  u1 : 0 < 1 - xx p * tt p
  --> hu : r12 p / (LL + r12 p) = xx p * tt p;  hr : r12 p = LL * (xx p * tt p) / (1 - xx p * tt p)
  --> hs : ss p = LL * tt p / (1 - tt p)
  have ht : ss p / (LL + ss p) = tt p := rfl
  unfold Comb tailf
  rw [Op_add (s1.add s2) s3 hp, Op_add s1 s2 hp, mul_add (r12 p ^ 2 * _), mul_add (r12 p ^ 2 * _),
    h1 p hp _ _ _ rfl rfl rfl, h2 p hp _ _ _ rfl rfl rfl, h3 p hp _ _ _ rfl rfl rfl, gexp_eq hL hp]
  clear h1 h2 h3 s1 s2 s3 A B d lin
  simp only [rad, ht, fall, Real.rpow_zero, Af, ta, sum_range_succ, sum_range_zero]
  simp only [tailop, tailphi, Nat.reduceEqDiff, Nat.reduceLT, Nat.reduceAdd, ↓reduceIte, zero_mul, mul_zero, add_zero, zero_add, Nat.cast_zero, Nat.cast_one]
  simp only [form, e0, mul_zero, add_zero, zero_add]; norm_num only [eighths]
  generalize Real.exp (-r12 p) = E
  --> E : ℝ  ⊢ (long)
  rw [hr, hs]
  clear hr hs hu ht
  generalize xx p = x, tt p = t, yy p = y at *
  --> x t y : ℝ;  x0 : 0 < x;  t0 : 0 < t;  t1 : 0 < 1 - t;  u1 : 0 < 1 - x * t  ⊢ (long)
  generalize hU : 1 - x * t = U, hT : 1 - t = T at *
  --> U T : ℝ;  hU : 1 - x * t = U;  hT : 1 - t = T;  t1 : 0 < T;  u1 : 0 < U  ⊢ (long)
  field_simp
  subst hU hT
  --> u1 : 0 < 1 - x * t;  t1 : 0 < 1 - t  ⊢ (long)
  ring

def phi (p : X) : ℝ := ∑ l ∈ range NL, ∑ i ∈ range NI, ∑ m ∈ range (cn l i), C l i m * bas l i (lam m) p + tailf p

lemma comb_phi (F : FineFacts) {v : ℕ} (hv : v < 2) : Sm phi ∧ ∀ p ∈ Om, Comb v phi p = LL ^ 2 * tt p ^ 2 * (1 - tt p) * xx p *
    (Gf v (co LL p) - (Fsum (xx p * tt p) - gexp LL (xx p * tt p)) * Af v (co LL p)) := by
  have hL : 0 < LL := by linarith [F.const.1]
  have s1 (l i m) := (Sm.const (C l i m)).mul (comb_bas hL v l i (lam m)).1
  --> s1 : ∀ (l i m : ℕ), Sm fun p => C l i m * bas l i (lam m) p
  have s2 (l i) := Sm.sum (range (cn l i)) (s1 l i)
  --> s2 : ∀ (l i : ℕ), Sm fun p => ∑ i_1 ∈ range (cn l i), C l i i_1 * bas l i (lam i_1) p
  have s3 (l) := Sm.sum (range NI) (s2 l)
  --> s3 : ∀ (l : ℕ), Sm fun p => ∑ i ∈ range NI, ∑ i_1 ∈ range (cn l i), C l i i_1 * bas l i (lam i_1) p
  have s4 := Sm.sum (range NL) s3
  --> s4 : Sm fun p => ∑ i ∈ range NL, ∑ i_1 ∈ range NI, ∑ i_2 ∈ range (cn i i_1), C i i_1 i_2 * bas i i_1 (lam i_2) p
  obtain ⟨s5, h5⟩ := comb_tail hL v
  --> s5 : Sm tailf
  --> h5 : ∀ p ∈ Om, Comb v tailf p = LL ^ 2 * tt p ^ 2 * (1 - tt p) * (xx p * gexp LL (xx p * tt p) * Af v (xx p, tt p, yy p))
  refine ⟨s4.add s5, fun p hp => ?_⟩
  --> p : X;  hp : p ∈ Om
  have := eq_sub_of_add_eq (Gf_eq F hv (xx p) (yy p) (coords hL hp).2.1).symm
  --> this : (∑ l ∈ range NL, ev2 NI (cn l) (C l) fun i e => ∑ τ ∈ range 48, xx p ^ i * tt p ^ e * (wg v τ * facT (xx p) (tt p) (tO τ) (e - ↑i) * facU (xx p * tt p) τ i) * (yy p ^ tA τ * yop (tB τ) l (yy p))) = xx p * Gf v (xx p, tt p, yy p) - xx p * Fsum (xx p * tt p) * Af v (xx p, tt p, yy p)
  unfold phi
  --> ⊢ Comb v (fun p => ∑ l ∈ range NL, ∑ i ∈ range NI, ∑ m ∈ range (cn l i), C l i m * bas l i (lam m) p + tailf p) p = …
  simp only [ev2] at this
  --> this : ∑ l ∈ range NL, ∑ x ∈ range NI, ∑ x_1 ∈ range (cn l x), C l x x_1 * ∑ τ ∈ range 48, xx p ^ x * tt p ^ lam x_1 * (wg v τ * facT (xx p) (tt p) (tO τ) (lam x_1 - ↑x) * facU (xx p * tt p) τ x) * (yy p ^ tA τ * yop (tB τ) l (yy p)) = …
  simp only [Comb_add s4 s5 hp, Comb_sum _ s3 hp, Comb_sum _ (s2 _) hp, Comb_sum _ (s1 _ _) hp, Comb_smul _ (comb_bas hL v _ _ _).1 hp,
    (comb_bas hL v _ _ _).2 p hp, h5 p hp, mul_left_comm (C _ _ _), ← mul_sum _ _ (LL ^ 2 * tt p ^ 2 * (1 - tt p))]
  --> ⊢ LL ^ 2 * tt p ^ 2 * (1 - tt p) * ∑ i ∈ range NL, ∑ i_1 ∈ range NI, ∑ i_2 ∈ range (cn i i_1), C i i_1 i_2 * ∑ τ ∈ range 48, xx p ^ i_1 * tt p ^ lam i_2 * (wg v τ * facT (xx p) (tt p) (tO τ) (lam i_2 - ↑i_1) * facU (xx p * tt p) τ i_1) * (yy p ^ tA τ * yop (tB τ) i (yy p)) + LL ^ 2 * tt p ^ 2 * (1 - tt p) * (xx p * gexp LL (xx p * tt p) * Af v (xx p, tt p, yy p)) = …
  rw [this, co_eq]; /-> ⊢ LL ^ 2 * tt p ^ 2 * (1 - tt p) * (xx p * Gf v (xx p, tt p, yy p) - xx p * Fsum (xx p * tt p) * Af v (xx p, tt p, yy p)) + … = … * (Gf v (xx p, tt p, yy p) - … * Af v (xx p, tt p, yy p)) -/ ring

lemma Fsum_close (F : FineFacts) (hp : p ∈ Om) : |Fsum (xx p * tt p) - gexp LL (xx p * tt p)| ≤ eta := by
  obtain ⟨hL, e0, -, -, -, -, -, f0, df⟩ := F.const
  --> hL : 7 ≤ LL;  e0 : 0 < eta;  f0 : |Fc 0 - 1| ≤ eta;  df : defect ≤ eta
  obtain ⟨x0, t0, -, u1, -⟩ := coords (by linarith) hp
  --> x0 : 0 < xx p;  t0 : 0 < tt p;  u1 : 0 < 1 - xx p * tt p
  exact tau_method (f := Fc) (ch := cheb) (τ := tau) hL e0 (fun j h => if_neg h.not_gt) (fun j => by rw [cheb]; simp) (fun j => by rw [cheb]; /-> j : ℕ  ⊢ (if 1 = 0 then if j = 0 then 1 else 0 else if 1 = 1 then if j = 0 then -1 else if j = 1 then 2 else 0 else (if j = 0 then 0 else 4 * cheb (1 - 1) (j - 1)) - 2 * cheb (1 - 1) j - cheb (1 - 2) j) = if j = 0 then -1 else if j = 1 then 2 else 0 -/ simp)
    (fun k j => by rw [cheb]; simp) f0 df (mul_pos x0 t0).le (by linarith)

def Bdd (f : X → ℝ) : Prop := ∃ C, ∀ p ∈ Om, |f p| ≤ C
lemma Bdd.add {f g} : Bdd f → Bdd g → Bdd fun p => f p + g p :=
  fun ⟨a, h⟩ ⟨b, k⟩ => ⟨a + b, fun p hp => (abs_add_le _ _).trans (add_le_add (h p hp) (k p hp))⟩
lemma Bdd.mul {f g} : Bdd f → Bdd g → Bdd fun p => f p * g p :=
  fun ⟨a, h⟩ ⟨b, k⟩ => ⟨a * b, fun p hp => (abs_mul _ _).trans_le (mul_le_mul (h p hp) (k p hp) (abs_nonneg _) ((abs_nonneg _).trans (h p hp)))⟩
lemma Bdd.near {f g : X → ℝ} {c : ℝ} (k : ∀ p ∈ Om, |f p - g p| ≤ c) : Bdd f → Bdd g :=
  fun ⟨a, h⟩ => ⟨a + c, fun p hp => by linarith [h p hp, k p hp, abs_sub_abs_le_abs_sub (g p) (f p), abs_sub_comm (f p) (g p)]⟩
lemma bdd_co (hL : 0 < LL) {G : R3 → ℝ} (h : Continuous G) : Bdd fun p => G (co LL p) := by
  obtain ⟨c, hc⟩ := (isCompact_closedBall (0 : R3) 1).exists_bound_of_continuousOn h.continuousOn
  --> c : ℝ;  hc : ∀ x ∈ Metric.closedBall 0 1, ‖G x‖ ≤ c
  exact ⟨c, fun p hp => hc _ (by simpa [co_eq] using co_le hL hp)⟩

lemma phi_decay (F : FineFacts) : (∃ C, ∀ p ∈ Om, phi p * phi p ≤ C) ∧ Integrable fun p => phi p * phi p / rho p := by
  have L1 := F.const.1
  --> L1 : 7 ≤ LL
  have hL : 0 < LL := by linarith
  have bg : Bdd fun p => gexp LL (xx p * tt p) := (bdd_co hL (G := fun z => Fsum (z.1 * z.2.1)) (by unfold Fsum; fun_prop)).near fun p hp => Fsum_close F hp
  have b1 := bdd_co hL (G := fun z => ∑ l ∈ range NL, ∑ i ∈ range NI, ∑ m ∈ range (cn l i), C l i m * (1 - z.2.1) ^ 2 * LP l z.2.2 * z.1 ^ i * z.2.1 ^ lam m) <|
    continuous_finsetSum _ fun l hl => continuous_finsetSum _ fun i hi => continuous_finsetSum _ fun m hm => Continuous.mul (by fun_prop)
      ((Real.continuous_rpow_const (F.expo m ((mem_range.1 hm).trans_le (F.one l (mem_range.1 hl) i (mem_range.1 hi)).1)).1).comp continuous_snd.fst)
  --> b1 : Bdd fun p => ∑ l ∈ range NL, ∑ i ∈ range NI, ∑ m ∈ range (cn l i), C l i m * (1 - (co LL p).2.1) ^ 2 * LP l (co LL p).2.2 * (co LL p).1 ^ i * (co LL p).2.1 ^ lam m
  have b2 := bdd_co hL (G := fun z => (1 - z.1 * z.2.1) * (2 - z.2.1) + (1 - z.2.1) * z.1 * z.2.1 * (1 + (2 * kone - 1) * z.2.2) / 2) (by fun_prop)
  --> b2 : Bdd fun p => (1 - (co LL p).1 * (co LL p).2.1) * (2 - (co LL p).2.1) + (1 - (co LL p).2.1) * (co LL p).1 * (co LL p).2.1 * (1 + (2 * kone - 1) * (co LL p).2.2) / 2
  obtain ⟨g, ⟨c, hc⟩, hg⟩ : ∃ g, Bdd g ∧ ∀ p ∈ Om, phi p = (1 - xx p * tt p) ^ 4 * (1 - tt p) * g p := by
    refine ⟨_, b1.add (bg.mul b2), fun p hp => ?_⟩
    --> p : X;  hp : p ∈ Om
    --> ⊢ phi p = (1 - xx p * tt p) ^ 4 * (1 - tt p) * (∑ l ∈ range NL, ∑ i ∈ range NI, ∑ m ∈ range (cn l i), C l i m * (1 - (co LL p).2.1) ^ 2 * LP l (co LL p).2.2 * (co LL p).1 ^ i * (co LL p).2.1 ^ lam m + gexp LL (xx p * tt p) * ((1 - (co LL p).1 * (co LL p).2.1) * (2 - (co LL p).2.1) + (1 - (co LL p).2.1) * (co LL p).1 * (co LL p).2.1 * (1 + (2 * kone - 1) * (co LL p).2.2) / 2))
    obtain ⟨x0, t0, t1, u1, hu, hr, hs⟩ := coords hL hp
    --> x0 : 0 < xx p;  t0 : 0 < tt p;  t1 : 0 < 1 - tt p;  u1 : 0 < 1 - xx p * tt p
    --> hu : r12 p / (LL + r12 p) = xx p * tt p;  hr : r12 p = LL * (xx p * tt p) / (1 - xx p * tt p)
    --> hs : ss p = LL * tt p / (1 - tt p)
    have ht : ss p / (LL + ss p) = tt p := rfl
    simp only [co_eq]
    --> ⊢ phi p = (1 - xx p * tt p) ^ 4 * (1 - tt p) * (∑ l ∈ range NL, ∑ i ∈ range NI, ∑ m ∈ range (cn l i), C l i m * (1 - tt p) ^ 2 * LP l (yy p) * xx p ^ i * tt p ^ lam m + gexp LL (xx p * tt p) * ((1 - xx p * tt p) * (2 - tt p) + (1 - tt p) * xx p * tt p * (1 + (2 * kone - 1) * yy p) / 2))
    rw [phi, mul_add]; congr 1
    --> ⊢ ∑ l ∈ range NL, ∑ i ∈ range NI, ∑ m ∈ range (cn l i), C l i m * bas l i (lam m) p = (1 - xx p * tt p) ^ 4 * (1 - tt p) * …
    · simp only [mul_sum]
      --> ⊢ … = ∑ x ∈ range NL, ∑ x_1 ∈ range NI, ∑ i ∈ range (cn x x_1), (1 - xx p * tt p) ^ 4 * (1 - tt p) * (C x x_1 i * (1 - tt p) ^ 2 * LP x (yy p) * xx p ^ x_1 * tt p ^ lam i)
      refine sum_congr rfl fun l _ => sum_congr rfl fun i _ => sum_congr rfl fun m _ => ?_
      --> l : ℕ;  x✝² : l ∈ range NL;  i : ℕ;  x✝¹ : i ∈ range NI;  m : ℕ;  x✝ : m ∈ range (cn l i)
      --> ⊢ C l i m * bas l i (lam m) p = (1 - xx p * tt p) ^ 4 * (1 - tt p) * (C l i m * (1 - tt p) ^ 2 * LP l (yy p) * xx p ^ i * tt p ^ lam m)
      rw [bas, rad, rad, hu, ht, Real.rpow_sub_natCast t0.ne', Real.rpow_natCast, mul_pow]; /-> ⊢ C l i m * ((1 - xx p * tt p) ^ 4 * (xx p ^ i * tt p ^ i) * LP l (yy p) * ((1 - tt p) ^ 3 * (tt p ^ lam m / tt p ^ i))) = … -/ field_simp
    --> ⊢ tailf p = (1 - xx p * tt p) ^ 4 * (1 - tt p) * (gexp LL (xx p * tt p) * …)
    · simp only [tailf, rad, ht, gexp_eq hL hp, Real.rpow_zero]
      --> ⊢ (1 + 0 * r12 p) * Real.exp (-r12 p) * (1 + 0 * yy p) * ((1 - tt p) ^ 1 * 1) + (1 + 0 * r12 p) * Real.exp (-r12 p) * (1 + 0 * yy p) * ((1 - tt p) ^ 2 * 1) + (0 + 1 / (2 * LL) * r12 p) * Real.exp (-r12 p) * (1 + (2 * kone - 1) * yy p) * ((1 - tt p) ^ 2 * 1) = (1 - xx p * tt p) ^ 4 * (1 - tt p) * (Real.exp (-r12 p) / (1 - xx p * tt p) ^ 5 * …)
      generalize Real.exp _ = E
      --> E : ℝ
      --> ⊢ (1 + 0 * r12 p) * E * (1 + 0 * yy p) * ((1 - tt p) ^ 1 * 1) + (1 + 0 * r12 p) * E * (1 + 0 * yy p) * ((1 - tt p) ^ 2 * 1) + (0 + 1 / (2 * LL) * r12 p) * E * (1 + (2 * kone - 1) * yy p) * ((1 - tt p) ^ 2 * 1) = (1 - xx p * tt p) ^ 4 * (1 - tt p) * (E / (1 - xx p * tt p) ^ 5 * …)
      rw [hr]; generalize 1 - xx p * tt p = U at u1 ⊢; field_simp; /-> U : ℝ;  u1 : 0 < U  ⊢ E * ((U + 0 * LL * xx p * tt p) * (1 + 0 * yy p) * (1 + (1 - tt p)) * 2 + (1 - tt p) * (0 * U * 2 + xx p * tt p) * (1 + yy p * (2 * kone - 1))) = E * (U * 2 * (2 - tt p) + xx p * tt p * (1 - tt p) * (1 + yy p * (2 * kone - 1))) -/ ring
  have key (p) (hp : p ∈ Om) : phi p * phi p ≤ (LL ^ 5 * c) ^ 2 / ((1 + r12 p) ^ 4 * (1 + r23 p) ^ 2) := by
    obtain ⟨-, -, t1, u1, hu, -⟩ := coords hL hp
    --> t1 : 0 < 1 - tt p;  u1 : 0 < 1 - xx p * tt p;  hu : r12 p / (LL + r12 p) = xx p * tt p
    have r := hp.1
    --> r : 0 < r12 p
    have r' := hp.2.2
    --> r' : 0 < r23 p
    have s := ss_pos hp
    --> s : 0 < ss p
    have a : 1 - tt p ≤ LL / (1 + r23 p) := by
      rw [tt, one_sub_div (by positivity), add_sub_cancel_right]; /-> ⊢ LL / (LL + ss p) ≤ LL / (1 + r23 p) -/ gcongr <;> [skip; unfold ss] <;> linarith [(tri p).1]
    have b : 1 - xx p * tt p ≤ LL / (1 + r12 p) := by rw [← hu, one_sub_div (by positivity), add_sub_cancel_right]; gcongr; /-> ⊢ 1 ≤ LL -/ linarith
    have h := hc p hp
    --> h : |g p| ≤ c
    calc _ = ((1 - xx p * tt p) ^ 4 * (1 - tt p) * |g p|) ^ 2 := by rw [hg p hp, mul_pow, sq_abs]; /-> ⊢ (1 - xx p * tt p) ^ 4 * (1 - tt p) * g p * ((1 - xx p * tt p) ^ 4 * (1 - tt p) * g p) = ((1 - xx p * tt p) ^ 4 * (1 - tt p)) ^ 2 * g p ^ 2 -/ ring
      _ ≤ ((LL / (1 + r12 p)) ^ 4 * (LL / (1 + r23 p)) * c) ^ 2 := by gcongr
      _ = (LL ^ 5 * c) ^ 2 / ((1 + r12 p) ^ 8 * (1 + r23 p) ^ 2) := by field_simp
      _ ≤ _ := by gcongr <;> linarith
  have sm := (comb_phi F (v := 0) (by omega)).1
  --> sm : Sm phi
  refine ⟨⟨_, fun p hp => (key p hp).trans (div_le_self (sq_nonneg _) (one_le_mul_of_one_le_of_one_le
    (one_le_pow₀ (by linarith [hp.1])) (one_le_pow₀ (by linarith [hp.2.2]))))⟩, ?_⟩
  --> ⊢ Integrable (fun p => phi p * phi p / rho p) volume
  refine (int_decay.const_mul (2 * (LL ^ 5 * c) ^ 2)).mono' ((sm.mul sm).div ((Sm.const 1).add ((sm12.mul sm12).add (sm23.mul sm23))) fun p _ => (rho_pos p).ne').meas
    (ae_Om.mono fun p hp => ?_)
  --> p : X;  hp : p ∈ Om
  --> ⊢ ‖phi p * phi p / rho p‖ ≤ 2 * (LL ^ 5 * c) ^ 2 * (1 / (1 + r12 p) ^ 4 * (1 / (1 + r23 p) ^ 4))
  have r := hp.1
  --> r : 0 < r12 p
  have r' := hp.2.2
  --> r' : 0 < r23 p
  rw [Real.norm_of_nonneg (div_nonneg (mul_self_nonneg _) (rho_pos p).le)]
  --> ⊢ phi p * phi p / rho p ≤ 2 * (LL ^ 5 * c) ^ 2 * (1 / (1 + r12 p) ^ 4 * (1 / (1 + r23 p) ^ 4))
  exact (div_le_div₀ (d := (1 + r23 p) ^ 2 / 2) (by positivity) (key p hp) (by positivity)
    (by unfold rho; nlinarith only [sq_nonneg (r12 p), sq_nonneg (r23 p - 1)])).trans_eq (by field_simp)

lemma perturb {a b g h k S : ℝ} (k0 : 0 < k) (k1 : k ≤ 1 / 2) (h1 : |g - a| ≤ k) (h2 : |h - b| ≤ k) (hg : g * g ≤ S) (hh : h * h ≤ S) :
    |a * b - g * h| ≤ k * (S + 2) := by
  rw [show a * b - g * h = (g - a) * (h - b) + (g - a) * -h + (h - b) * -g by ring]
  --> ⊢ |(g - a) * (h - b) + (g - a) * -h + (h - b) * -g| ≤ k * (S + 2)
  refine (abs_add_three _ _ _).trans ?_
  --> ⊢ |(g - a) * (h - b)| + |(g - a) * -h| + |(h - b) * -g| ≤ k * (S + 2)
  simp only [abs_mul, abs_neg]
  --> ⊢ |g - a| * |h - b| + |g - a| * |h| + |h - b| * |g| ≤ k * (S + 2)
  calc _ ≤ k * k + k * |h| + k * |g| := by gcongr
    _ = k * (k + |h| + |g|) := by ring
    _ ≤ _ := mul_le_mul_of_nonneg_left (by linarith [abs_mul_abs_self g, abs_mul_abs_self h, sq_nonneg (|g| - 1), sq_nonneg (|h| - 1)]) k0.le

lemma HI.add {f g : X → ℝ} {I J : ℝ} (h : HI volume f I) (k : HI volume g J) : HI volume (fun p => f p + g p) (I + J) :=
  ⟨h.1.add k.1, by rw [integral_add h.1 k.1, h.2, k.2]⟩

def scale (p : X) : ℝ := r12 p ^ 2 * (r13 p * r23 p) / (LL ^ 2 * tt p ^ 2 * (1 - tt p) * xx p)

set_option maxHeartbeats 1000000 in
theorem fine (F : FineFacts) (lo : Par.Ok ⟨kone, klo, charge⟩) (c0 : 0 < cw) :
    (Gap ⟨kone, klo, charge⟩ cw → Stable ⟨kone, klo, charge⟩) ∧ ¬Stable ⟨kone, khi, charge⟩ := by
  obtain ⟨L1, e0, k0, k1, -⟩ := F.const
  --> L1 : 7 ≤ LL;  e0 : 0 < eta;  k0 : 0 < kap;  k1 : kap ≤ 1 / 2
  have hL : 0 < LL := by linarith
  have sm := (comb_phi F (v := 0) (by omega)).1
  --> sm : Sm phi
  obtain ⟨c, hc0, hc⟩ := to_box hL
  --> c : ℝ;  hc0 : 0 < c
  --> hc : ∀ (F : R3 → ℝ) (I : ℝ), HI (volume.restrict Box) F I → HI volume (fun p => F (co LL p) / w2 LL (co LL p) / (2 * r13 p * r23 p) / r12 p ^ 2) (c * I)
  let w (p : X) := r13 p * r23 p / scale p ^ 2
  have w0 (p) : 0 ≤ w p := by simp only [w, r13, r23]; /-> ⊢ 0 ≤ ‖p.1 - p.2‖ * ‖p.2‖ / scale p ^ 2 -/ positivity
  have box {G : R3 → ℝ} {I} (h : HI (volume.restrict Box) (fun z => G z * z.2.1 ^ 3) I) : HI volume (fun p => G (co LL p) * w p) (2 * LL ^ 4 * (c * I)) := by
    refine ((hc _ _ h).smul (2 * LL ^ 4)).congr (ae_Om.mono fun p hp => ?_) rfl
    --> p : X;  hp : p ∈ Om
    --> ⊢ (fun x => 2 * LL ^ 4 * (G (co LL x) * (co LL x).2.1 ^ 3 / w2 LL (co LL x) / (2 * r13 x * r23 x) / r12 x ^ 2)) p = (fun p => G (co LL p) * w p) p
    obtain ⟨x0, t0, t1, u1, -, hr, -⟩ := coords hL hp
    --> x0 : 0 < xx p;  t0 : 0 < tt p;  t1 : 0 < 1 - tt p;  u1 : 0 < 1 - xx p * tt p
    --> hr : r12 p = LL * (xx p * tt p) / (1 - xx p * tt p)
    obtain ⟨-, a, b⟩ := hp
    --> a : 0 < r13 p;  b : 0 < r23 p
    simp only [w, scale, w2, co_eq, hr]
    --> ⊢ 2 * LL ^ 4 * (G (xx p, tt p, yy p) * tt p ^ 3 / (LL ^ 2 * tt p / ((1 - xx p * tt p) ^ 2 * (1 - tt p) ^ 2)) / (2 * r13 p * r23 p) / (LL * (xx p * tt p) / (1 - xx p * tt p)) ^ 2) = G (xx p, tt p, yy p) * (r13 p * r23 p / ((LL * (xx p * tt p) / (1 - xx p * tt p)) ^ 2 * (r13 p * r23 p) / (LL ^ 2 * tt p ^ 2 * (1 - tt p) * xx p)) ^ 2)
    generalize 1 - xx p * tt p = U, 1 - tt p = T at t1 u1 ⊢
    --> U T : ℝ;  t1 : 0 < T;  u1 : 0 < U
    --> ⊢ 2 * LL ^ 4 * (G (xx p, tt p, yy p) * tt p ^ 3 / (LL ^ 2 * tt p / (U ^ 2 * T ^ 2)) / (2 * r13 p * r23 p) / (LL * (xx p * tt p) / U) ^ 2) = G (xx p, tt p, yy p) * (r13 p * r23 p / ((LL * (xx p * tt p) / U) ^ 2 * (r13 p * r23 p) / (LL ^ 2 * tt p ^ 2 * T * xx p)) ^ 2)
    field_simp
  have W := box (G := fun _ => 1) (I := 1 / 2) <| (((HI_of (f := fun _ => 1) zero_le_one (by simp) rfl).prod (HI_of (f := fun t => t ^ 3) zero_le_one (by simp) rfl)).box
    (HI_of (f := fun _ => 1) (by norm_num) (by simp) rfl)).congr (by simp) (by norm_num)
  --> W : HI volume (fun p => 1 * w p) (2 * LL ^ 4 * (c * (1 / 2)))
  have close {v} (hv : v < 2) (p) (hp : p ∈ Om) :
      |Gf v (co LL p) - scale p * (va v * Op ⟨kone, klo, charge⟩ phi p + vp v * (phi p * (1 / (r13 p * r23 p))))| ≤ kap := by
    have : Gf v (co LL p) - scale p * (va v * Op ⟨kone, klo, charge⟩ phi p + vp v * (phi p * (1 / (r13 p * r23 p)))) =
        (Fsum (xx p * tt p) - gexp LL (xx p * tt p)) * Af v (co LL p) := by
      have := (comb_phi F hv).2 p hp
      --> this : Comb v phi p = LL ^ 2 * tt p ^ 2 * (1 - tt p) * xx p * (Gf v (co LL p) - (Fsum (xx p * tt p) - gexp LL (xx p * tt p)) * Af v (co LL p))
      obtain ⟨x0, t0, t1, -⟩ := coords hL hp
      --> x0 : 0 < xx p;  t0 : 0 < tt p;  t1 : 0 < 1 - tt p
      obtain ⟨_, _, _⟩ := hp
      --> left✝¹ : 0 < r12 p;  left✝ : 0 < r13 p;  right✝ : 0 < r23 p
      generalize Fsum (xx p * tt p) - gexp LL (xx p * tt p) = d at this ⊢
      --> d : ℝ
      --> this : Comb v phi p = LL ^ 2 * tt p ^ 2 * (1 - tt p) * xx p * (Gf v (co LL p) - d * Af v (co LL p))
      --> ⊢ … = d * Af v (co LL p)
      rw [Comb] at this; rw [scale]; field_simp; /-> this : va v * (r12 p ^ 2 * (r13 p * r23 p) * Op { k1 := kone, k3 := klo, Z := charge } phi p) + vp v * (r12 p ^ 2 * phi p) = …  ⊢ Gf v (co LL p) * LL ^ 2 * tt p ^ 2 * (1 - tt p) * xx p - r12 p ^ 2 * (r13 p * r23 p * va v * … + vp v * phi p) = LL ^ 2 * tt p ^ 2 * (1 - tt p) * xx p * d * Af v (co LL p) -/ linear_combination -this
    rw [this, abs_mul]
    --> ⊢ |Fsum (xx p * tt p) - gexp LL (xx p * tt p)| * |Af v (co LL p)| ≤ kap
    refine (mul_le_mul (Fsum_close F hp) ?_ (abs_nonneg _) e0.le).trans (F.small v hv)
    --> ⊢ |Af v (co LL p)| ≤ ∑ b ∈ range 5, ∑ c ∈ range 7, ∑ a ∈ range 4, |ta v a b c|
    obtain ⟨h1, h2, h3⟩ := co_le hL hp
    --> h1 : |xx p| ≤ 1;  h2 : |tt p| ≤ 1;  h3 : |yy p| ≤ 1
    iterate 3 refine (abs_sum_le_sum_abs _ _).trans (sum_le_sum fun _ _ => ?_)
    --> x✝⁴ : x✝⁵ ∈ range 5;  x✝² : x✝³ ∈ range 7;  x✝ : x✝¹ ∈ range 4
    --> ⊢ |ta v x✝¹ x✝⁵ x✝³ * ((co LL p).1 ^ x✝⁵ * (co LL p).2.1 ^ x✝³ * (co LL p).2.2 ^ x✝¹)| ≤ |ta v x✝¹ x✝⁵ x✝³|
    simp only [abs_mul, abs_pow, co_eq]
    --> ⊢ |ta v x✝¹ x✝⁵ x✝³| * (|xx p| ^ x✝⁵ * |tt p| ^ x✝³ * |yy p| ^ x✝¹) ≤ |ta v x✝¹ x✝⁵ x✝³|
    exact mul_le_of_le_one_right (abs_nonneg _) (mul_le_one₀ (mul_le_one₀ (pow_le_one₀ (abs_nonneg _) h1) (by positivity)
      (pow_le_one₀ (abs_nonneg _) h2)) (by positivity) (pow_le_one₀ (abs_nonneg _) h3))
  let A (v : ℕ) (p : X) := va v * Op ⟨kone, klo, charge⟩ phi p + vp v * (phi p * (1 / (r13 p * r23 p)))
  have sA (v) : Sm (A v) := ((Sm.const _).mul sm.op).add ((Sm.const _).mul (sm.mul (sm_weight 1)))
  have lim (n) (hn : n ∈ range (NL + 3)) : (inn n 0 0 ≤ most n ∧ least n ≤ inn n 1 1 ∧ inn n 1 1 ≤ Numerics.const 3) ∧ inn n 0 1 = shares n := by
    have := F.limits n (mem_range.1 hn)
    --> this : shares n < 1
    rw [share_eq] at this ⊢
    --> this : (if inn n 0 0 ≤ most n ∧ least n ≤ inn n 1 1 ∧ inn n 1 1 ≤ const 3 then inn n 0 1 else 1) < 1
    --> ⊢ … ∧ inn n 0 1 = if inn n 0 0 ≤ most n ∧ least n ≤ inn n 1 1 ∧ inn n 1 1 ≤ const 3 then inn n 0 1 else 1
    split_ifs at this ⊢ with h
    --> h : inn n 0 0 ≤ most n ∧ least n ≤ inn n 1 1 ∧ inn n 1 1 ≤ const 3;  this : inn n 0 1 < 1
    --> ⊢ (inn n 0 0 ≤ most n ∧ least n ≤ inn n 1 1 ∧ inn n 1 1 ≤ const 3) ∧ inn n 0 1 = inn n 0 1
    exacts [⟨h, rfl⟩, absurd this (lt_irrefl _)]
  have l00 : ∑ n ∈ range (NL + 3), inn n 0 0 ≤ Numerics.residual := sum_le_sum fun n hn => (lim n hn).1.1
  have l01 : ∑ n ∈ range (NL + 3), inn n 0 1 = energy := sum_congr rfl fun n hn => (lim n hn).2
  have l11 : moment ≤ ∑ n ∈ range (NL + 3), inn n 1 1 := sum_le_sum fun n hn => (lim n hn).1.2.1
  have l2 := sum_le_sum fun n hn => (lim n hn).1.2.2
  --> l2 : ∑ i ∈ range (NL + 3), inn i 1 1 ≤ ∑ i ∈ range (NL + 3), const 3
  have K0 : 0 < 2 * LL ^ 4 * c := by positivity
  have near (u v) (hu : u < 2) (hv : v < 2) (g : X → ℝ) (hg : ∀ p ∈ Om, g p = A u p * A v p * (r13 p * r23 p)) :
      ∃ I, HI volume g (2 * LL ^ 4 * c * I) ∧ |I - ∑ n ∈ range (NL + 3), inn n u v| ≤ slop := by
    have G := box (Gf_inner F u v)
    --> G : HI volume (fun p => Gf u (co LL p) * Gf v (co LL p) * w p) (2 * LL ^ 4 * (c * ∑ n ∈ range (NL + 3), inn n u v))
    have B := (((box (Gf_inner F 0 0)).add (box (Gf_inner F 1 1))).add (W.smul 2)).smul kap
    --> B : HI volume (fun x => kap * (Gf 0 (co LL x) * Gf 0 (co LL x) * w x + Gf 1 (co LL x) * Gf 1 (co LL x) * w x + 2 * (1 * w x))) (kap * (2 * LL ^ 4 * (c * ∑ n ∈ range (NL + 3), inn n 0 0) + 2 * LL ^ 4 * (c * ∑ n ∈ range (NL + 3), inn n 1 1) + 2 * (2 * LL ^ 4 * (c * (1 / 2)))))
    have le : ∀ᵐ p, ‖g p - Gf u (co LL p) * Gf v (co LL p) * w p‖ ≤
        kap * (Gf 0 (co LL p) * Gf 0 (co LL p) * w p + Gf 1 (co LL p) * Gf 1 (co LL p) * w p + 2 * (1 * w p)) := ae_Om.mono fun p hp => by
      --> p : X;  hp : p ∈ Om
      --> ⊢ ‖g p - Gf u (co LL p) * Gf v (co LL p) * w p‖ ≤ kap * (Gf 0 (co LL p) * Gf 0 (co LL p) * w p + Gf 1 (co LL p) * Gf 1 (co LL p) * w p + 2 * (1 * w p))
      have e : g p = scale p * A u p * (scale p * A v p) * w p := by
        rw [hg p hp]
        --> ⊢ A u p * A v p * (r13 p * r23 p) = scale p * A u p * (scale p * A v p) * w p
        obtain ⟨x0, t0, t1, -⟩ := coords hL hp
        --> x0 : 0 < xx p;  t0 : 0 < tt p;  t1 : 0 < 1 - tt p
        obtain ⟨_, _, _⟩ := hp
        --> left✝¹ : 0 < r12 p;  left✝ : 0 < r13 p;  right✝ : 0 < r23 p
        have : 0 < scale p := by unfold scale; /-> ⊢ 0 < r12 p ^ 2 * (r13 p * r23 p) / (LL ^ 2 * tt p ^ 2 * (1 - tt p) * xx p) -/ positivity
        simp only [w]; /-> ⊢ A u p * A v p * (r13 p * r23 p) = scale p * A u p * (scale p * A v p) * (r13 p * r23 p / scale p ^ 2) -/ field_simp
      have s {v} (hv : v < 2) : Gf v (co LL p) * Gf v (co LL p) ≤ Gf 0 (co LL p) * Gf 0 (co LL p) + Gf 1 (co LL p) * Gf 1 (co LL p) := by
        interval_cases v <;> simp [mul_self_nonneg]
      rw [e, ← sub_mul, norm_mul, Real.norm_of_nonneg (w0 p)]
      --> ⊢ ‖scale p * A u p * (scale p * A v p) - Gf u (co LL p) * Gf v (co LL p)‖ * w p ≤ …
      exact (mul_le_mul_of_nonneg_right (perturb k0 k1 (close hu p hp) (close hv p hp) (s hu) (s hv)) (w0 p)).trans_eq (by ring)
    have i : Integrable g := ((B.1.mono' (((((sA u).mul (sA v)).mul (sm13.mul sm23)).congr hg).meas.sub G.1.1) le).add G.1).congr (by simp)
    have b := norm_integral_le_of_norm_le B.1 le
    --> b : ‖∫ (x : X), g x - Gf u (co LL x) * Gf v (co LL x) * w x‖ ≤ ∫ (x : X), kap * (Gf 0 (co LL x) * Gf 0 (co LL x) * w x + Gf 1 (co LL x) * Gf 1 (co LL x) * w x + 2 * (1 * w x))
    obtain ⟨I, hI⟩ : ∃ I, ∫ p, g p = 2 * LL ^ 4 * c * I := ⟨_, (mul_div_cancel₀ _ K0.ne').symm⟩
    rw [integral_sub i G.1, B.2, G.2, hI, ← mul_assoc _ c, ← mul_sub, norm_mul, Real.norm_of_nonneg K0.le] at b
    --> b : 2 * LL ^ 4 * c * ‖I - ∑ n ∈ range (NL + 3), inn n u v‖ ≤ kap * (2 * LL ^ 4 * (c * ∑ n ∈ range (NL + 3), inn n 0 0) + 2 * LL ^ 4 * (c * ∑ n ∈ range (NL + 3), inn n 1 1) + 2 * (2 * LL ^ 4 * (c * (1 / 2))))
    refine ⟨I, ⟨i, hI⟩, le_of_mul_le_mul_left (b.trans ?_) K0⟩
    --> ⊢ kap * (2 * LL ^ 4 * (c * ∑ n ∈ range (NL + 3), inn n 0 0) + 2 * LL ^ 4 * (c * ∑ n ∈ range (NL + 3), inn n 1 1) + 2 * (2 * LL ^ 4 * (c * (1 / 2)))) ≤ 2 * LL ^ 4 * c * slop
    rw [slop]; /-> ⊢ … ≤ 2 * LL ^ 4 * c * (kap * (Numerics.residual + ∑ n ∈ range (NL + 3), const 3 + 1)) -/ linarith only [mul_le_mul_of_nonneg_left (add_le_add l00 l2) (mul_pos K0 k0).le]
  obtain ⟨a, ha, ea⟩ := near 0 0 (by omega) (by omega) (fun p => Op ⟨kone, klo, charge⟩ phi p ^ 2 * (r13 p * r23 p)) fun p _ => by simp [A, va, vp, sq]
  --> a : ℝ
  --> ha : HI volume (fun p => Op { k1 := kone, k3 := klo, Z := charge } phi p ^ 2 * (r13 p * r23 p)) (2 * LL ^ 4 * c * a)
  --> ea : |a - ∑ n ∈ range (NL + 3), inn n 0 0| ≤ slop
  obtain ⟨b, hb, eb⟩ := near 0 1 (by omega) (by omega) (fun p => phi p * Op ⟨kone, klo, charge⟩ phi p) fun p ⟨_, _, _⟩ => by simp [A, va, vp]; /-> p : X;  x✝ : p ∈ Om;  left✝¹ : 0 < r12 p;  left✝ : 0 < r13 p;  right✝ : 0 < r23 p  ⊢ phi p * Op … phi p = Op … phi p * (phi p * ((r23 p)⁻¹ * (r13 p)⁻¹)) * (r13 p * r23 p) -/ field_simp
  --> b : ℝ
  --> hb : HI volume (fun p => phi p * Op { k1 := kone, k3 := klo, Z := charge } phi p) (2 * LL ^ 4 * c * b)
  --> eb : |b - ∑ n ∈ range (NL + 3), inn n 0 1| ≤ slop
  obtain ⟨d, hd, ed⟩ := near 1 1 (by omega) (by omega) (fun p => phi p * phi p * (1 / (r13 p * r23 p))) fun p ⟨_, _, _⟩ => by simp [A, va, vp]; /-> p : X;  x✝ : p ∈ Om;  left✝¹ : 0 < r12 p;  left✝ : 0 < r13 p;  right✝ : 0 < r23 p  ⊢ phi p * phi p * ((r23 p)⁻¹ * (r13 p)⁻¹) = phi p * ((r23 p)⁻¹ * (r13 p)⁻¹) * (phi p * ((r23 p)⁻¹ * (r13 p)⁻¹)) * (r13 p * r23 p) -/ field_simp
  --> d : ℝ;  hd : HI volume (fun p => phi p * phi p * (1 / (r13 p * r23 p))) (2 * LL ^ 4 * c * d)
  --> ed : |d - ∑ n ∈ range (NL + 3), inn n 1 1| ≤ slop
  rw [abs_le] at ea eb ed
  --> ea : -slop ≤ a - ∑ n ∈ range (NL + 3), inn n 0 0 ∧ a - ∑ n ∈ range (NL + 3), inn n 0 0 ≤ slop
  --> eb : -slop ≤ b - ∑ n ∈ range (NL + 3), inn n 0 1 ∧ b - ∑ n ∈ range (NL + 3), inn n 0 1 ≤ slop
  --> ed : -slop ≤ d - ∑ n ∈ range (NL + 3), inn n 1 1 ∧ d - ∑ n ∈ range (NL + 3), inn n 1 1 ≤ slop
  obtain ⟨m1, m2, m3⟩ := F.main
  --> m1 : Numerics.residual + slop < cw * (energy - slop)
  --> m2 : energy + slop < (klo - khi) / 4 * (moment - slop);  m3 : khi ≤ klo
  obtain ⟨d1, d2⟩ := phi_decay F
  --> d1 : ∃ C, ∀ p ∈ Om, phi p * phi p ≤ C;  d2 : Integrable (fun p => phi p * phi p / rho p) volume
  have N : Nice ⟨kone, klo, charge⟩ phi := ⟨sm, d1, d2, hb.1⟩
  refine ⟨fun gap => N.temple lo c0 gap ha.1 ?_, N.heavier lo m3 hd.1 ?_⟩
  --> gap : Gap { k1 := kone, k3 := klo, Z := charge } cw
  --> ⊢ ∫ (p : X), Op … phi p ^ 2 * (r13 p * r23 p) < cw * ∫ (p : X), phi p * Op … phi p
  · have : cw * (energy - slop) ≤ cw * b := mul_le_mul_of_nonneg_left (by linarith only [eb.1, l01]) c0.le
    rw [ha.2, hb.2, mul_left_comm cw]
    --> ⊢ 2 * LL ^ 4 * c * a < 2 * LL ^ 4 * c * (cw * b)
    exact mul_lt_mul_of_pos_left (by linarith only [this, m1, ea.2, l00]) K0
  --> ⊢ ∫ (p : X), phi p * Op … phi p < (….k3 - khi) / 4 * ∫ (p : X), phi p * phi p * (1 / (r13 p * r23 p))
  · have : (klo - khi) / 4 * (moment - slop) ≤ (klo - khi) / 4 * d := mul_le_mul_of_nonneg_left (by linarith only [ed.1, l11]) (by linarith only [m3])
    rw [hd.2, hb.2, mul_left_comm (_ / 4)]
    --> ⊢ 2 * LL ^ 4 * c * b < 2 * LL ^ 4 * c * (({ k1 := kone, k3 := klo, Z := charge }.k3 - khi) / 4 * d)
    exact mul_lt_mul_of_pos_left (by dsimp only; linarith only [this, m2, eb.2, l01]) K0

end TB
end

/-! ## The claim -/
namespace TB
open Numerics

lemma mass_pos : 0 < nuclearMass := by norm_num [nuclearMass]

lemma stable_mono {m b : ℝ} (hm : 0 < m) (hb : m ≤ b) (h : Stable (par nuclearMass thirdCharge b)) : Stable (par nuclearMass thirdCharge m) :=
  fun f hf => (h f hf).trans (Qf_mono mass_pos hm hb hf)

lemma claim_iff {b : ℝ} (hb : 0 < b) : Claim b ↔ Stable (par nuclearMass thirdCharge b) :=
  ⟨fun h => (reduce mass_pos hb).1 (h b hb le_rfl), fun h _ hm le => (reduce mass_pos hm).2 (stable_mono hm le h)⟩

lemma PR_eq : PR = par nuclearMass thirdCharge (616109703168 / 279763810753) := by norm_num [PR, par, nuclearMass, thirdCharge, kone, kthree, charge]
lemma PR_ok : PR.Ok := PR_eq ▸ par_ok mass_pos (by norm_num)
lemma lower_pos : (0 : ℝ) < 2.199999598748977898072202…(157 characters) := by norm_num
lemma upper_pos : (0 : ℝ) < 2.199999598748977898072202…(157 characters) := by norm_num
lemma rough_facts (F : Facts) : RoughFacts := ⟨F.1, F.2.1, F.2.2.1⟩

lemma fine_facts (F : Facts) : FineFacts := by
  obtain ⟨-, -, -, a, b, c, d, e, f, g, h, i, j, k, l, -⟩ := F
  --> a : 7 ≤ LL ∧ 0 < eta ∧ 0 < kap ∧ kap ≤ 1 / 2 ∧ 0 < NL ∧ NI + 11 ≤ NE ∧ NF + 6 ≤ NE ∧ |Fc 0 - 1| ≤ eta ∧ defect ≤ eta
  --> b : ∀ v < 2, eta * ∑ b ∈ Finset.range 5, ∑ c ∈ Finset.range 7, ∑ a ∈ Finset.range 4, |ta v a b c| ≤ kap
  --> c : ∀ m < NT, 0 ≤ lam m ∧ ∀ d < 7, (NT ≤ fwd m d ∨ back (fwd m d) d = m) ∧ (NT ≤ back m d ∨ fwd (back m d) d = m ∧ lam m = lam (back m d) + ↑d)
  --> d : ∀ v < 2, ∀ o < 9, ndeg v o ≤ 7 ∧ band v o ≤ 2 ∧ ∀ n < NL + 3, ∀ l < NL, 0 < base o ∨ cn l 0 = 0 ∨ Kf v o n l 0 0 = 0
  --> e : ∀ v < 2, ∀ t < 48, wg v t = 0 ∨ 4 - base (tO t) + tM t < ndeg v (tO t) ∧ ∀ n < NL + 3, ∀ l < NL, l ≤ n + band v (tO t) ∧ n ≤ l + band v (tO t) ∨ Ty t n l = 0
  --> f : ∀ l < NL, ∀ i < NI, cn l i ≤ NT ∧ ∀ n < NL + 3, n + 2 < l ∨ l + 2 < n ∨ ∀ d < 7, ∀ m < cn l i, fwd m d < bn n (i + d)
  --> g : ∀ n < NL + 3, ∀ i < NI + 7, bn n i ≤ NT ∧ ∀ a < 5, ∀ d < 7, ∀ m < bn n i, fwd m d < en n (i + a)
  --> h : ∀ n < NL + 3, xlow n + xnum n < NE ∧ ∀ j < NE, en n j ≤ NT ∧ (j = 0 ∨ en n j = 0 ∨ xlow n < j ∧ j ≤ xlow n + xnum n)
  --> i : ∀ n < 4, ∀ j < NF, ∀ b < 5, ∀ c < 7, lam (pos (j + c)) = ↑j + ↑c ∧ pos (j + c) < en n (j + (b + 1))
  --> j : ∀ n < NL + 3, tnum n ≤ NT ∧ ∀ j < NE, en n j ≤ tnum n;  k : ∀ n < NL + 3, shares n < 1
  --> l : Numerics.residual + slop < cw * (energy - slop) ∧ energy + slop < (klo - khi) / 4 * (moment - slop) ∧ khi ≤ klo
  exact ⟨a, b, c, d, e, f, g, h, i, j, k, l⟩

lemma both (F : Facts) : (Gap (par nuclearMass thirdCharge 2.199999598748977898072202…(157 characters)) cw → Stable (par nuclearMass thirdCharge 2.199999598748977898072202…(157 characters))) ∧
    ¬Stable (par nuclearMass thirdCharge 2.199999598748977898072202…(157 characters)) := by
  have a : par nuclearMass thirdCharge 2.199999598748977898072202…(157 characters) = ⟨kone, klo, charge⟩ := by norm_num [par, nuclearMass, thirdCharge, kone, klo, charge]
  have b : par nuclearMass thirdCharge 2.199999598748977898072202…(157 characters) = ⟨kone, khi, charge⟩ := by norm_num [par, nuclearMass, thirdCharge, kone, khi, charge]
  rw [a, b]
  exact fine (fine_facts F) (a ▸ par_ok mass_pos (by norm_num)) (by norm_num [cw])

lemma upper (F : Facts) : ¬Stable (par nuclearMass thirdCharge 2.199999598748977898072202…(157 characters)) := (both F).2
lemma lower (F : Facts) : Stable (par nuclearMass thirdCharge 2.199999598748977898072202…(157 characters)) := by
  obtain ⟨g, s, h⟩ := (rough_facts F).gap PR_ok
  rw [PR_eq] at h
  exact (both F).1 ⟨g, s, fun u hu k => (h u hu k).trans (Qf_mono mass_pos lower_pos (by norm_num) hu.test)⟩

end TB

theorem main : Facts → Claim (2.1999995987489778980722020716453120239248158089943170441837483000143990402860240146997639616981288641486703013084835473739568282749960730575300184032931243540) ∧ ¬Claim (2.1999995987489778980722020716453120239248158089943170441837483000143990402860240146997639616981288641486703013084835473739568282749960730575300184032931323412) :=
  fun F => ⟨(TB.claim_iff TB.lower_pos).2 (TB.lower F), mt (TB.claim_iff TB.upper_pos).1 (TB.upper F)⟩
```
